# Confined CH₂B₂: bounds proved in Lean

## Problem

I want rigorous lower and upper bounds on the ground-state energy of the molecule CH₂B₂ (SMILES B=C=B) under confinement, in hartree. A hard wall, on which the wave function vanishes, keeps the electrons inside an endless tube of radius 2.2 bohr about the z axis. Otherwise the Hamiltonian is the nonrelativistic Coulomb one, with fixed point nuclei, and the energy includes their repulsion. The Lean file below gives their positions in bohr.

## Result

The exact value is between -100.436 and -83.025. The bounds differ by 17% of the size of the lower one.

## The claim in Lean 4

```lean
import Mathlib

open MeasureTheory

abbrev Space := EuclideanSpace ℝ (Fin 3)

/-- `N` quantum particles: their masses, their potential energy, and a condition on their wave function. -/
structure Particles (N : ℕ) where
  mass : Fin N → ℝ
  potential : (Fin N → Space) → ℝ
  Allowed : ((Fin N → Space) → ℝ) → Prop

def Particles.IsState {N : ℕ} (S : Particles N) (ψ : (Fin N → Space) → ℝ) : Prop :=
  ContDiff ℝ (⊤ : ℕ∞) ψ ∧ HasCompactSupport ψ ∧ S.Allowed ψ ∧ ∫ x, ψ x ^ 2 = 1

noncomputable def kinetic {N : ℕ} (mass : Fin N → ℝ) (ψ : (Fin N → Space) → ℝ)
    (x : Fin N → Space) : ℝ :=
  ∑ i, ∑ k, fderiv ℝ ψ x (Pi.single i (EuclideanSpace.single k 1)) ^ 2 / (2 * mass i)

noncomputable def Particles.energy {N : ℕ} (S : Particles N) (ψ : (Fin N → Space) → ℝ) : ℝ :=
  ∫ x, (kinetic S.mass ψ x + S.potential x * ψ x ^ 2)

noncomputable def Particles.groundEnergy {N : ℕ} (S : Particles N) : ℝ :=
  sInf (S.energy '' {ψ | S.IsState ψ})

/-- The Pauli principle for electrons, of which the first `up` have spin up and the rest spin down. -/
def Pauli {N : ℕ} (up : ℕ) (ψ : (Fin N → Space) → ℝ) : Prop :=
  ∀ i j : Fin N, i ≠ j → (i.val < up ↔ j.val < up) → ∀ x, ψ (x ∘ Equiv.swap i j) = -ψ x

/-- The Coulomb energy of electrons at `x`, among nuclei given as (charge, position). -/
noncomputable def coulomb {N : ℕ} (nuclei : List (ℝ × Space)) (x : Fin N → Space) : ℝ :=
  ∑ i, ((∑ j ∈ Finset.Iio i, 1 / ‖x i - x j‖) - (nuclei.map fun n => n.1 / ‖x i - n.2‖).sum)

/-- The Coulomb repulsion of the nuclei, with each pair counted once. -/
noncomputable def nuclearRepulsion : List (ℝ × Space) → ℝ
  | [] => 0
  | n :: rest => (rest.map fun m => n.1 * m.1 / ‖n.2 - m.2‖).sum + nuclearRepulsion rest

/-- `N` electrons, `up` of them with spin up, among fixed nuclei. -/
noncomputable def molecule (N up : ℕ) (nuclei : List (ℝ × Space)) : Particles N where
  mass _ := 1
  potential x := coulomb nuclei x + nuclearRepulsion nuclei
  Allowed := Pauli up

/-- The same particles, with a further condition on their wave function. -/
def Particles.restrict {N : ℕ} (S : Particles N) (P : ((Fin N → Space) → ℝ) → Prop) : Particles N :=
  { S with Allowed := fun ψ => S.Allowed ψ ∧ P ψ }

/-- The same particles, with `V` added to their potential energy. -/
def Particles.perturb {N : ℕ} (S : Particles N) (V : (Fin N → Space) → ℝ) : Particles N :=
  { S with potential := fun x => S.potential x + V x }

/-- The energy levels, by the min-max principle. They are counted from 0, with multiplicity. -/
noncomputable def Particles.level {N : ℕ} (S : Particles N) (k : ℕ) : ℝ :=
  sInf {E | ∃ ψ : Fin (k + 1) → (Fin N → Space) → ℝ, ∀ c : Fin (k + 1) → ℝ, ∑ a, c a ^ 2 = 1 →
    S.IsState (∑ a, c a • ψ a) ∧ S.energy (∑ a, c a • ψ a) ≤ E}

noncomputable def mean {N : ℕ} (f ψ : (Fin N → Space) → ℝ) : ℝ :=
  ∫ x, f x * ψ x ^ 2

/-- The value of `A` in the ground state, or its least value if there are several: the lower limit of
`A ψ` as the energy of `ψ` tends to the lowest. -/
noncomputable def Particles.groundValue {N : ℕ} (S : Particles N) (A : ((Fin N → Space) → ℝ) → ℝ) : ℝ :=
  sSup {a | ∃ ε > 0, ∀ ψ, S.IsState ψ → S.energy ψ ≤ S.groundEnergy + ε → a ≤ A ψ}

/-- The same particles, kept inside `region` by a hard wall. -/
def Particles.confine {N : ℕ} (S : Particles N) (region : Set Space) : Particles N :=
  S.restrict fun ψ => ∀ x, ψ x ≠ 0 → ∀ i, x i ∈ region

noncomputable def nuclei : List (ℝ × Space) :=
  [(5, !₂[0, 0, -2.57]), (6, !₂[0, 0, 0]), (5, !₂[0, 0, 2.57]),
   (1, !₂[0, 0, -4.794]), (1, !₂[0, 0, 4.794])]

def region : Set Space :=
  {r | r 0 ^ 2 + r 1 ^ 2 < 2.2 ^ 2}

noncomputable def quantity : ℝ :=
  ((molecule 18 9 nuclei).confine region).groundEnergy

def Claim (bound : ℝ) : Prop :=
  bound ≤ quantity
```

## Numerical facts

These assertions were checked in ball arithmetic. The proof assumes them, as the proposition `Facts` about exact real numbers, with their definitions in the namespace `Numerics`. A body of `...` stands for an array in the certificate.

```python
# Left out here: 64 repetitive lines, which define qm_gauss_derivative, qm_gauss_coefficient, qm_boys_down, qm_hermite_coulomb, qm_expansion, qm_product, qm_overlap, qm_slopes, qm_triple, nZ.

def nz(a: Nat) -> Real:
    return real(-2.57) if a==0 else real(0) if a==1 else real(2.57) if a==2 else real(-4.794) if a==3 else real(4.794)
def nX(a: Nat, k: Nat) -> Real:
    return nz(a) if k==2 else real(0)
nrep = sum(nZ(a)*nZ(b)/sqrt(sum((nX(a,k)-nX(b,k))**2 for k in range(3))) for a in range(5) for b in range(a))

def fb(x: Real) -> Real:
    return sqrt(pi)/2*(erf(sqrt(x))/sqrt(x))
def hc0(a: Real, t: Nat, u: Nat, z: Real) -> Real:
    return boys(0,a*z**2) if t==0 and u==0 else 0 if t==1 or u==1 else qm_hermite_coulomb(a,t,u,0,0,0,z)
def hc(a: Real, t: Nat, u: Nat, z: Real) -> Real:
    x = a*z**2
    return fb(x) if t==0 and u==0 and 0.0000001<x else -2*a*((fb(x)-exp(-x))/(2*x) if 0.01<x else boys(1,x)) if (t==2 and u==0) or (t==0 and u==2) else hc0(a,t,u,z)
def ba(p: Nat) -> Real: ...
def bz(p: Nat) -> Real: ...
def bt(p: Nat) -> Nat: ...
def bC(i: Nat, p: Nat) -> Real: ...
def bl(p: Nat, k: Nat) -> Nat:
    return 0 if k==2 else 1 if bt(p)==k+1 else 0
def bX(p: Nat, k: Nat) -> Real:
    return bz(p) if k==2 else real(0)
def ov(p: Nat, q: Nat, k: Nat) -> Real:
    return qm_overlap(ba(p),bX(p,k),bl(p,k),ba(q),bX(q,k),bl(q,k))
@table(150,150)
def bS(p: Nat, q: Nat) -> Real:
    return prod(ov(p,q,k) for k in range(3))
@table(150,150,3,3)
def bE(p: Nat, q: Nat, k: Nat, t: Nat) -> Real:
    return qm_product(ba(p),bX(p,k),bl(p,k),ba(q),bX(q,k),bl(q,k),t)
@table(150,150)
def bc(p: Nat, q: Nat) -> Real:
    return (ba(p)*bz(p)+ba(q)*bz(q))/(ba(p)+ba(q))
def bV(p: Nat, q: Nat, z: Real) -> Real:
    return 2*pi/(ba(p)+ba(q))*sum(bE(p,q,0,t)*sum(bE(p,q,1,u)*(bE(p,q,2,0)*qm_hermite_coulomb(ba(p)+ba(q),t,u,0,0,0,bc(p,q)-z)) for u in range(bl(p,1)+bl(q,1)+1)) for t in range(bl(p,0)+bl(q,0)+1))
def bT(p: Nat, q: Nat, k: Nat) -> Real:
    return prod(qm_slopes(ba(p),bX(p,j),bl(p,j),ba(q),bX(q,j),bl(q,j)) if j==k else ov(p,q,j) for j in range(3))
def bO(p: Nat, q: Nat) -> Real:
    a = ba(p)+ba(q)
    return ov(p,q,2)*((pi*exp(-a*2.16**2)*(1/a if bt(p)==0 else (1+a*2.16**2)/(2*a**2))) if bt(p)==bt(q) else 0)
def bG(p: Nat, q: Nat, r: Nat, s: Nat) -> Real:
    a = ba(p)+ba(q)
    b = ba(r)+ba(s)
    return 2*pi**2*sqrt(pi/(a+b))/(a*b)*sum(bE(p,q,0,t)*sum(bE(p,q,1,u)*(bE(p,q,2,0)*sum(bE(r,s,0,v)*sum(bE(r,s,1,w)*(bE(r,s,2,0)*((-1)**(v+w)*hc(a*b/(a+b),t+v,u+w,bc(p,q)-bc(r,s)))) for w in range(bl(r,1)+bl(s,1)+1)) for v in range(bl(r,0)+bl(s,0)+1))) for u in range(bl(p,1)+bl(q,1)+1)) for t in range(bl(p,0)+bl(q,0)+1))
@table(9,9)
def bW(i: Nat, j: Nat) -> Real:
    return sum(bC(j,p)*sum(bS(p,q)*bC(i,q) for q in range(150)) for p in range(150))-sum(bW(k,j)*bW(k,i)/bW(k,k) for k in range(i))
@table(9,150)
def bU(i: Nat, p: Nat) -> Real:
    return (bC(i,p)-sum(bW(k,i)/sqrt(bW(k,k))*bU(k,p) for k in range(i)))/sqrt(bW(i,i))
@table(150,150)
def bP(p: Nat, q: Nat) -> Real:
    return sum(bU(i,p)*bU(i,q) for i in range(9))
def term(p: Nat, q: Nat, r: Nat, s: Nat) -> Real:
    c = 16*bP(p,q)*bP(r,s)-4*bP(p,s)*bP(q,r)-4*bP(p,r)*bP(q,s)
    return 0 if c==0 else c*bG(p,q,r,s)
def hf(p: Nat, q: Nat) -> Real:
    return 1/2 if q==p else 1
assert all(0<ba(p) and bt(p)<3 for p in range(150))
assert all(0<bW(i,i) for i in range(9))
Eup = nrep+sum((bP(p,q)+bP(p,q))*(sum(bT(p,q,k) for k in range(3))/2-sum(nZ(a)*bV(p,q,nz(a)) for a in range(5))+7700*bO(p,q)) for p in range(150) for q in range(150))+sum(hf(p,q)*sum(hf(r,s)*term(p,q,r,s) for r in range(150) for s in range(r+1)) for p in range(150) for q in range(p+1))/2

def tg(i: Nat) -> Real: ...
def zg(i: Nat) -> Real: ...
def mu() -> Real: ...
def cq(i: Nat) -> Real: ...
def cv(i: Nat) -> Real: ...
def cp(i: Nat) -> Real: ...
def wi(i: Nat, j: Nat) -> Nat: ...
@table(2801)
def rg(i: Nat) -> Real:
    return exp(tg(i))
def sfc(m: Real, d: Real) -> Real:
    return erf(m*d)/d
def wd(n: Nat) -> Real:
    return (real(n)+1)/1000
def scr(n: Nat, r: Real, l: Real, h: Real) -> Real:
    return sum(cq(a)*sfc(1/sqrt(wd(n)+cv(a)),sqrt(r**2+max(abs(l-cp(a)),abs(h-cp(a)))**2)) for a in range(24))-1/sqrt(2*pi*wd(n))
def att(r: Real, l: Real, h: Real) -> Real:
    return sum(nZ(a)/sqrt(r**2+max(0,max(l-nz(a),nz(a)-h))**2) for a in range(5))
@table(700,1050)
def scT(i: Nat, j: Nat) -> Real:
    return scr(wi(i,j),rg(4*i+4),zg(4*j),zg(4*j+4))
@table(2800,4200)
def UU(i: Nat, j: Nat) -> Real:
    v = scT(i//4,j//4)-att(rg(i),zg(j),zg(j+1))-mu()
    return 1000000 if 2.2<rg(i) else min(rg(i)**2*v,rg(i+1)**2*v)-0.00001
def wl(a: Real, b: Real) -> Real:
    return 0.4995*(0.84+0.24*a+0.000072*a**8-b*(0.42+0.06*b+0.000004*b**8)**2)
def wli(i: Nat) -> Real:
    return wl((real(i)/50)**2,((real(i)+1)/50)**2)
Jref = sum(cq(a)*(2*(1/sqrt(cv(a)+cv(b)))/sqrt(pi)*boys(0,(1/sqrt(cv(a)+cv(b)))**2*(cp(a)-cp(b))**2))*cq(b) for a in range(24) for b in range(24))/2
assert tg(0)==-12.75 and tg(2800)==0.875 and zg(0)==-6.5 and zg(4200)==6.5
assert all(tg(i)<tg(i+1) and tg(i+1)<=tg(4*(i//4)+4) for i in range(2800))
assert all(zg(i)<zg(i+1) and zg(i+1)<=zg(4*(i//4)+4) and zg(4*(i//4))<=zg(i) for i in range(4200))
assert all(0<=cq(a) and 0<cv(a) for a in range(24))
assert exp(-12.75)**2<=0.00000000001 and 2.2<=exp(0.875)
assert all(mu()+0.2<=wli(i) for i in range(110))
assert all((2000<=j and j<2260) or mu()<=wli(i)+scr(3499,(real(i)+1)/50,real(j)/20-106.5,(real(j)+1)/20-106.5)-att(real(i)/50,real(j)/20-106.5,(real(j)+1)/20-106.5) for i in range(110) for j in range(4260))
assert 1/sqrt(2*pi*wd(10000000))<=0.01

def lam(i: Nat) -> Real: ...
def gr(i: Nat, a: Nat) -> Real: ...
def om(j: Nat, a: Nat) -> Real: ...
def Ma(j: Nat, i: Nat, a: Nat) -> Real: ...
def Mb(j: Nat, i: Nat, a: Nat) -> Real: ...
def Yc(j: Nat, i: Nat, a: Nat) -> Real: ...
def jx(i: Nat) -> Nat: ...
def ax(i: Nat) -> Nat: ...
def px(j: Nat, a: Nat) -> Nat: ...
def nB() -> Nat: ...
def nJ() -> Nat: ...
def nn(L: Real, j: Nat) -> Real:
    return (1 if j==0 else sqrt(2))/sqrt(L)
def ci(a: Real, L: Real, q: Nat, l: Real, h: Real) -> Real:
    return h-l if q==0 else (sin(q*(pi/L*(h-a)))-sin(q*(pi/L*(l-a))))/(q*(pi/L))
@table(512,2800)
def It(q: Nat, i: Nat) -> Real:
    return ci(-12.75,13.625,q,tg(i),tg(i+1))
@table(2*nJ(),4200)
def Iz(q: Nat, i: Nat) -> Real:
    return ci(-6.5,13,q,zg(i),zg(i+1))
def kt(j: Nat) -> Real:
    return 0.4995*(j*pi/13.625)**2
def kz(j: Nat) -> Real:
    return 0.4995*(j*pi/13)**2
@table(256)
def sk(i: Nat) -> Real:
    return sqrt(kt(256)-kt(i))
@table(256)
def nt(i: Nat) -> Real:
    return nn(13.625,i)
def Wa(j: Nat, i: Nat) -> Real:
    return kt(256)+kz(j)*rg(i)**2-lam(i)
@table(nJ()+1,2800)
def wa(j: Nat, i: Nat) -> Real:
    return 1/Wa(j,i)
@table(nJ()+1,512)
def mo(j: Nat, q: Nat) -> Real:
    return sum(wa(j,i)*It(q,i) for i in range(2800))
@table(nJ()+1,256,22)
def Ba(j: Nat, p: Nat, a: Nat) -> Real:
    return 0 if om(j,a)==0 else sk(p)*nt(p)*om(j,a)*sum(wa(j,i)*gr(i,a)*It(p,i) for i in range(2800))
@table(22,22,2800)
def gg(a: Nat, b: Nat, i: Nat) -> Real:
    return gr(i,a)*gr(i,b)*(tg(i+1)-tg(i))
@table(nJ()+1,22,22)
def Ca(j: Nat, a: Nat, b: Nat) -> Real:
    return om(j,a)*om(j,b)*sum(wa(j,i)*gg(a,b,i) for i in range(2800))
@table(nJ()+1,256,22)
def Ra(j: Nat, p: Nat, a: Nat) -> Real:
    return 2*Ba(j,p,a)-Ma(j,p,a)-sum(Ma(j,p,b)*Ca(j,b,a) for b in range(22))
def Wb(m: Nat, i: Nat, j: Nat) -> Real:
    return lam(i)+min(UU(i,j),UU(i,4199-j))+0.4995*m
@table(2,2800,2100)
def wb(m: Nat, i: Nat, j: Nat) -> Real:
    return 1/Wb(m,i,j)
@table(2,2*nJ(),2800)
def mz(m: Nat, q: Nat, i: Nat) -> Real:
    return 2*sum(wb(m,i,j)*Iz(q,j) for j in range(2100)) if q%2==0 else 0
@table(2,2*nJ(),22,22)
def Tb(m: Nat, q: Nat, a: Nat, b: Nat) -> Real:
    return sum(mz(m,q,i)*gg(a,b,i) for i in range(2800))
@table(2,nB(),nB())
def Gb(m: Nat, p: Nat, q: Nat) -> Real:
    return om(jx(p),ax(p))*om(jx(q),ax(q))*(nn(13,jx(p))*nn(13,jx(q))/2)*(Tb(m,jx(p)+jx(q),ax(p),ax(q))+Tb(m,(jx(p)-jx(q))+(jx(q)-jx(p)),ax(p),ax(q)))
@table(2,nB(),8)
def Bb(m: Nat, p: Nat, a: Nat) -> Real:
    return sum(Yc(m,q,a)*Gb(m,p,q) for q in range(nB()))
@table(2,8,8)
def Cb(m: Nat, a: Nat, b: Nat) -> Real:
    return sum(Yc(m,p,a)*Bb(m,p,b) for p in range(nB()))
@table(2,nB(),8)
def Rb(m: Nat, p: Nat, a: Nat) -> Real:
    return 2*Bb(m,p,a)-Mb(m,p,a)-sum(Mb(m,p,b)*Cb(m,b,a) for b in range(8))
@table(22,22)
def Ng(a: Nat, b: Nat) -> Real:
    return sum(gr(i,a)*gr(i,b)*((exp(-2*tg(i))-exp(-2*tg(i+1)))/2) for i in range(2800))
def Nr(m: Nat, a: Nat) -> Real:
    return sum(Yc(m,p,a)*sum(Yc(m,q,a)*(om(jx(p),ax(p))*om(jx(q),ax(q))*Ng(ax(p),ax(q)) if jx(p)==jx(q) else 0) for q in range(nB())) for p in range(nB()))
assert all(0<Wa(j,i) for j in range(nJ()+1) for i in range(2800))
assert all(psd(256,lambda p,q: (1 if p==q else 0)-sk(p)*sk(q)*(nt(p)*nt(q)/2*(mo(j,p+q)+mo(j,(p-q)+(q-p))))+sum(Ma(j,p,a)*Ra(j,q,a) for a in range(22))) for j in range(nJ()+1))
assert all(0<Wb(m,i,j) for m in range(2) for i in range(2800) for j in range(4200))
assert all(psd(nB(),lambda p,q: (1 if p==q else 0)-Gb(m,p,q)+sum(Mb(m,p,a)*Rb(m,q,a) for a in range(8))) for m in range(2))
assert all(om(j,a)==0 or (j<nJ() and px(j,a)<nB() and jx(px(j,a))==j and ax(px(j,a))==a) for j in range(nJ()+1) for a in range(22))
assert all(lam(i)<=400 for i in range(2800))
assert all(0<=UU(i,j)+1.998 for i in range(2800) for j in range(4200))
assert all(zg(4200-j)==-zg(j) for j in range(4201))
Etr = sum(Nr(0 if m==0 else 1,a) for m in range(3) for a in range(8))

bits = 64
assert show(Eup) < -83.025
assert -100.436<=show(18*mu()-2*Etr-Jref+nrep)
```

## Proof

Comments that start with `-->` or `/->` are Lean's own output: what is new in the first goal and its hypotheses before the next tactic, apart from very long entries. In them, … is a subterm that hasn't changed since that goal or hypothesis was last shown.

```lean
-- Left out here: 1177 repetitive declarations (Config, unit, unitOf, …, nuc_eq).
section
noncomputable section
open QM Numerics Finset Real
lemma rep_eq : nuclearRepulsion nuclei = nrep := by rw [nuc_eq,nuclearRepulsion_nucleiOf]; rfl
def onz (z:ℝ) : Space := !₂[0,0,z]
def Vn (x:Space) : ℝ := ∑ a∈range 5, nZ a * (1/‖x-onz (nz a)‖)
lemma Vn_eq (x:Space) : (nuclei.map fun n => n.1/‖x-n.2‖).sum = Vn x := by
  rw [nuc_eq,sum_nucleiOf]; /-> ⊢ ∑ a ∈ range 5, (nZ a, !₂[nX a 0, nX a 1, nX a 2]).1 / ‖x - (nZ a, !₂[nX a 0, nX a 1, nX a 2]).2‖ = Vn x -/ simp [Vn,nX,onz,div_eq_mul_inv]
@[fun_prop] lemma Vn_w : Weight Vn := by unfold Vn; fun_prop
def rr (x:Space) : ℝ := x 0^2+x 1^2
@[fun_prop] lemma rr_t : Tempered rr := by unfold rr; fun_prop
@[fun_prop] lemma rr_m : Measurable rr := rr_t.measurable
def cyl (r z θ:ℝ) : Space := (r*cos θ) • unit 0+(r*sin θ) • unit 1+z • unit 2
@[simp] lemma cyl0 (r z θ) : cyl r z θ 0=r*cos θ := by simp [cyl,unit]
@[simp] lemma cyl1 (r z θ) : cyl r z θ 1=r*sin θ := by simp [cyl,unit]
@[simp] lemma cyl2 (r z θ) : cyl r z θ 2=z := by simp [cyl,unit]
@[simp] lemma rr_cyl (r z θ) : rr (cyl r z θ)=r^2 := by simp [rr,mul_pow,←mul_add]
lemma dist_onz (x:Space) (z) : ‖x-onz z‖^2=rr x+(x 2-z)^2 := by
  simp [EuclideanSpace.norm_sq_eq,Fin.sum_univ_three,onz,rr]
lemma int_cyl {f:Space→ℝ} (h:Integrable f) : ∫ x,f x = ∫ z, ∫ p in Set.Ioi (0:ℝ) ×ˢ Set.Ioo (-π) π, p.1*f (cyl p.1 z p.2) := by
  let e : Space ≃ᵐ ℝ×ℝ×ℝ := (MeasurableEquiv.toLp 2 (Fin 3→ℝ)).symm.trans ((MeasurableEquiv.piFinSuccAbove (fun _=>ℝ) 2).trans ((MeasurableEquiv.refl ℝ).prodCongr .finTwoArrow))
  have m : MeasurePreserving e := (((MeasurePreserving.id volume).prod (volume_preserving_finTwoArrow ℝ)).comp (volume_preserving_piFinSuccAbove (fun _:Fin 3=>ℝ) 2)).comp (PiLp.volume_preserving_ofLp (Fin 3))
  rw [←m.symm.integral_comp' f]
  --> ⊢ ∫ (x : ℝ × ℝ × ℝ), f (e.symm x) ∂volume = …
  refine (integral_prod _ (m.symm.integrable_comp_of_integrable h)).trans ?_
  --> ⊢ ∫ (x : ℝ) (y : ℝ × ℝ), (f ∘ ⇑e.symm) (x, y) = …
  congr 1; ext z
  --> z : ℝ
  --> ⊢ ∫ (y : ℝ × ℝ), (f ∘ ⇑e.symm) (z, y) = ∫ (p : ℝ × ℝ) in Set.Ioi 0 ×ˢ Set.Ioo (-π) π, p.1 * f (cyl p.1 z p.2)
  rw [←integral_comp_polarCoord_symm]
  --> ⊢ ∫ (p : ℝ × ℝ) in polarCoord.target, p.1 • (f ∘ ⇑e.symm) (z, ↑polarCoord.symm p) = …
  refine integral_congr_ae (.of_forall fun p=>?_)
  --> p : ℝ × ℝ
  --> ⊢ (fun p => p.1 • (f ∘ ⇑e.symm) (z, ↑polarCoord.symm p)) p = (fun p => p.1 * f (cyl p.1 z p.2)) p
  refine congrArg (fun x=>p.1*f x) (e.symm_apply_eq.2 ?_)
  --> ⊢ (z, ↑polarCoord.symm p) = e (cyl p.1 z p.2)
  change _=(cyl _ _ _ 2,cyl _ _ _ 0,cyl _ _ _ 1)
  --> ⊢ (z, ↑polarCoord.symm p) = ((cyl p.1 z p.2).ofLp 2, (cyl p.1 z p.2).ofLp 0, (cyl p.1 z p.2).ofLp 1)
  simp
lemma slowB {f:Space→ℝ} (m:Measurable f) (C:ℝ) (h:∀x,|f x|≤C) : Slow f := ⟨m,C,0,by simpa using h⟩
abbrev Mol := molecule 18 9 nuclei
end
end

-- Module W
section
noncomputable section
open QM Numerics Finset Real
def out (x:Space) : ℝ := if 2.16^2≤ rr x then 1 else 0
@[fun_prop] lemma out_s : Slow out := slowB (Measurable.ite (measurableSet_le (by fun_prop) rr_m) (by fun_prop) (by fun_prop)) 1 (by intro x; unfold out; /-> x : Space  ⊢ |if 2.16 ^ 2 ≤ rr x then 1 else 0| ≤ 1 -/ split_ifs <;> simp)
@[fun_prop] lemma out_i (i:Fin 18) : Slow fun x:Config 18=>out (x i) := ⟨out_s.measurable.comp (by fun_prop),1,0,by intro x; unfold out; /-> x : Config 18  ⊢ |if 2.16 ^ 2 ≤ rr (x i) then 1 else 0| ≤ 1 * (1 + ‖x‖) ^ 0 -/ split_ifs <;> simp⟩
def rho (x:Space) : ℝ := ‖x 0 • unit 0+x 1 • unit 1‖
lemma rho_sq (x) : rho x^2=rr x := by simp [rho,EuclideanSpace.norm_sq_eq,Fin.sum_univ_three,unit,rr]
lemma rho_l (x y) : |rho (x+y)-rho x|≤‖y‖ := by
  refine (abs_norm_sub_norm_le _ _).trans (abs_le_of_sq_le_sq' ?_ (norm_nonneg _)).2
  --> ⊢ ‖(x + y).ofLp 0 • unit 0 + (x + y).ofLp 1 • unit 1 - (x.ofLp 0 • unit 0 + x.ofLp 1 • unit 1)‖ ^ 2 ≤ ‖y‖ ^ 2
  simp [EuclideanSpace.norm_sq_eq,Fin.sum_univ_three,unit,sq_nonneg]
def ramp (x:Space) := max (rho x-2.16) 0
def th (x:Config 18) := min (π/2) (39.3*∑ i,ramp (x i))
@[fun_prop] lemma th_t : Tempered th := by unfold th ramp rho; /-> ⊢ Tempered fun x => min (π / 2) (39.3 * ∑ i, max (‖(x i).ofLp 0 • unit 0 + (x i).ofLp 1 • unit 1‖ - 2.16) 0) -/ fun_prop
lemma th_pd (g:ℝ→ℝ) (hg:∀a b,|g a-g b|≤|a-b|) (x i k) : pd (unitOf i k) (fun x=>g (th x)) x^2≤39.3^2*out (x i) := by
  have o : 0≤ out (x i) := by unfold out; /-> ⊢ 0 ≤ if 2.16 ^ 2 ≤ rr (x i) then 1 else 0 -/ positivity
  by_cases d : DifferentiableAt ℝ (fun x=>g (th x)) x
  swap
  --> d : ¬DifferentiableAt ℝ (fun x => g (th x)) x
  · simp only [pd,fderiv_zero_of_not_differentiableAt d]; simp; /-> ⊢ 0 ≤ 39.3 ^ 2 * out (x i) -/ positivity
  --> d : DifferentiableAt ℝ (fun x => g (th x)) x
  have D : HasDerivAt _ _ _ := d.hasFDerivAt.hasLineDerivAt (unitOf i k)
  --> D : HasDerivAt (fun t => (fun x => g (th x)) (x + t • unitOf i k)) ((fderiv ℝ (fun x => g (th x)) x) (unitOf i k)) 0
  have e : ∀ᶠ t:ℝ in nhds 0, |ramp (x i+t • unit k)-ramp (x i)|≤ out (x i)*|t| := by
    unfold out; split_ifs with h
    --> h : 2.16 ^ 2 ≤ rr (x i)  ⊢ ∀ᶠ (t : ℝ) in nhds 0, |ramp (x i + t • unit k) - ramp (x i)| ≤ 1 * |t|
    · refine .of_forall fun t=>(abs_max_sub_max_le_abs _ _ _).trans ?_
      --> t : ℝ  ⊢ |rho (x i + t • unit k) - 2.16 - (rho (x i) - 2.16)| ≤ 1 * |t|
      simpa [norm_smul,unit] using rho_l (x i) (t • unit k)
    --> h : ¬2.16 ^ 2 ≤ rr (x i)  ⊢ ∀ᶠ (t : ℝ) in nhds 0, |ramp (x i + t • unit k) - ramp (x i)| ≤ 0 * |t|
    · have a : rho (x i)<2.16 := by nlinarith [rho_sq (x i)]
      have c : Continuous fun t:ℝ=>rho (x i+t • unit k) := by unfold rho; /-> ⊢ Continuous fun t => ‖(x i + t • unit k).ofLp 0 • unit 0 + (x i + t • unit k).ofLp 1 • unit 1‖ -/ fun_prop
      filter_upwards [(c.tendsto 0).eventually_lt_const (u:=2.16) (by simpa using a)] with t ht
      --> t : ℝ;  ht : rho (x i + t • unit k) < 2.16
      simp [ramp,a.le,ht.le]
  have := D.le_of_lip' (C:=39.3*out (x i)) (by positivity) (by
    --> ⊢ ∀ᶠ (x_1 : ℝ) in nhds 0, ‖(fun x => g (th x)) (x + x_1 • unitOf i k) - (fun x => g (th x)) (x + 0 • unitOf i k)‖ ≤ 39.3 * out (x i) * ‖x_1 - 0‖
    filter_upwards [e] with t ht
    --> t : ℝ;  ht : |ramp (x i + t • unit k) - ramp (x i)| ≤ out (x i) * |t|
    --> ⊢ ‖g (th (x + t • unitOf i k)) - g (th (x + 0 • unitOf i k))‖ ≤ 39.3 * out (x i) * ‖t - 0‖
    refine (hg _ _).trans ((abs_min_sub_min_le_max _ _ _ _).trans (max_le (by simp; positivity) ?_))
    --> ⊢ |39.3 * ∑ i_1, ramp ((x + t • unitOf i k) i_1) - 39.3 * ∑ i_1, ramp ((x + 0 • unitOf i k) i_1)| ≤ 39.3 * out (x i) * ‖t - 0‖
    rw [←mul_sub,←sum_sub_distrib,sum_eq_single i (by intro j _ h; simp [unitOf,h]) (by simp)]
    --> ⊢ |39.3 * (ramp ((x + t • unitOf i k) i) - ramp ((x + 0 • unitOf i k) i))| ≤ 39.3 * out (x i) * ‖t - 0‖
    norm_num [unitOf,abs_mul]; /-> ⊢ 393 / 10 * |ramp (x i + t • unit k) - ramp (x i)| ≤ 393 / 10 * out (x i) * |t| -/ linarith)
  --> this : ‖(fderiv ℝ (fun x => g (th x)) x) (unitOf i k)‖ ≤ 39.3 * out (x i)
  have := pow_le_pow_left₀ (norm_nonneg _) this 2
  --> this : ‖(fderiv ℝ (fun x => g (th x)) x) (unitOf i k)‖ ^ 2 ≤ (39.3 * out (x i)) ^ 2
  rw [norm_eq_abs,sq_abs] at this
  --> this : (fderiv ℝ (fun x => g (th x)) x) (unitOf i k) ^ 2 ≤ (39.3 * out (x i)) ^ 2
  refine this.trans ?_
  --> ⊢ (39.3 * out (x i)) ^ 2 ≤ 39.3 ^ 2 * out (x i)
  unfold out; /-> ⊢ (39.3 * if 2.16 ^ 2 ≤ rr (x i) then 1 else 0) ^ 2 ≤ 39.3 ^ 2 * if 2.16 ^ 2 ≤ rr (x i) then 1 else 0 -/ split_ifs <;> simp
lemma molW : Weight Mol.potential := (regular_molecule _ _ _).weight
lemma pot_eq (x) : Mol.potential x = (∑ i,∑ j∈Iio i,1/‖x i-x j‖)-∑ i,Vn (x i)+nrep := by
  simp only [molecule,coulomb,Vn_eq,rep_eq,sum_sub_distrib]
lemma crude : AtLeast Mol (-2916) := …  -- left out, as it's proved elsewhere
lemma wall {ψ:Config 18→ℝ} (h:Trial ψ) (P:Pauli 9 ψ) (n:∫ x,ψ x^2=1) {E:ℝ} (E0:E≤0)
    (H:(Mol.perturb fun x=>∑ i,7700*out (x i)).energy ψ<E) : Regular (Mol.confine region) ∧ quantity<E := by
  have W := molW
  --> W : Weight Mol.potential
  have pa (g:ℝ→ℝ) : Pauli 9 fun x=>g (th x)*ψ x := by
    intro i j a b x
    --> i j : Fin 18;  a : i ≠ j;  b : ↑i < 9 ↔ ↑j < 9;  x : Fin 18 → Space
    --> ⊢ (fun x => g (th x) * ψ x) (x ∘ ⇑(Equiv.swap i j)) = -(fun x => g (th x) * ψ x) x
    have : th (x∘Equiv.swap i j)=th x := by unfold th; congr 2; /-> ⊢ ∑ i_1, ramp ((x ∘ ⇑(Equiv.swap i j)) i_1) = ∑ i, ramp (x i) -/ exact Equiv.sum_comp _ fun i=>ramp (x i)
    simp [this,P i j a b x]
  have tc : Tempered fun x=>cos (th x) := by fun_prop
  have ts : Tempered fun x=>sin (th x) := by fun_prop
  have T1 : Trial fun x=>cos (th x)*ψ x := by fun_prop
  have T2 : Trial fun x=>sin (th x)*ψ x := by fun_prop
  have ad := admits_confined (region:=region) T1 (pa cos) (by
    --> ⊢ ∀ (x : Config 18), cos (th x) * ψ x ≠ 0 → ∀ (i : Fin 18), x i ∈ region
    intro x hx i; by_contra c
    --> x : Config 18;  hx : cos (th x) * ψ x ≠ 0;  i : Fin 18;  c : x i ∉ region  ⊢ False
    have c : 2.2^2≤ rho (x i)^2 := by rw [rho_sq]; /-> ⊢ 2.2 ^ 2 ≤ rr (x i) -/ exact not_lt.1 c
    have c := (abs_le_of_sq_le_sq' c (norm_nonneg _)).2
    --> c : 2.2 ≤ rho (x i)
    have : rho (x i)-2.16≤∑ i,ramp (x i) := (le_max_left _ 0).trans (single_le_sum (f:=fun i=>ramp (x i)) (fun _ _=>le_max_right _ _) (mem_univ i))
    have : th x=π/2 := min_eq_left (by change 2.2≤ rho _ at c; /-> ⊢ π / 2 ≤ 39.3 * ∑ i, ramp (x i) -/ linarith [pi_lt_d4])
    simp [this] at hx)
  --> ad : Admits (fun φ => Pauli 9 φ ∧ ∀ (x : Config 18), φ x ≠ 0 → ∀ (i : Fin 18), x i ∈ region) fun x => cos (th x) * ψ x
  have im := ims_energy W univ (χ:=![fun x=>cos (th x),fun x=>sin (th x)]) (by simp [Fin.forall_fin_two,tc,ts]) (by simp) h
  --> im : (∑ a, Mol.energy fun x => ![fun x => cos (th x), fun x => sin (th x)] a x * ψ x) = (Mol.perturb fun x => ∑ a, kinetic Mol.mass (![fun x => cos (th x), fun x => sin (th x)] a) x).energy ψ
  simp only [Fin.sum_univ_two,Matrix.cons_val_zero,Matrix.cons_val_one] at im
  --> im : ((Mol.energy fun x => cos (th x) * ψ x) + Mol.energy fun x => sin (th x) * ψ x) = (Mol.perturb fun x => kinetic Mol.mass (fun x => cos (th x)) x + kinetic Mol.mass (fun x => sin (th x)) x).energy ψ
  have kw : Weight fun x=>kinetic Mol.mass (fun x=>cos (th x)) x+kinetic Mol.mass (fun x=>sin (th x)) x := by simp only [kinetic_eq]; /-> ⊢ Weight fun x => ∑ i, gradSqOf i (fun x => cos (th x)) x / (2 * Mol.mass i) + ∑ i, gradSqOf i (fun x => sin (th x)) x / (2 * Mol.mass i) -/ fun_prop
  rw [energy_perturb W kw h] at im
  --> im : … = Mol.energy ψ + mean (fun x => …) ψ
  rw [energy_perturb W (by fun_prop) h] at H
  --> H : Mol.energy ψ + mean (fun x => ∑ i, 7700 * out (x i)) ψ < E
  have cr := crude.admits W ((smoothable_pauli 9).admits T2 (pa sin))
  --> cr : -2916 * ∫ (x : Config 18), (sin (th x) * ψ x) ^ 2 ≤ Mol.energy fun x => sin (th x) * ψ x
  have k (g:ℝ→ℝ) (hg:∀a b,|g a-g b|≤|a-b|) (x:Config 18) : kinetic Mol.mass (fun x=>g (th x)) x≤2320*∑ i,out (x i) := by
    rw [kinetic_eq,mul_sum]; refine sum_le_sum fun i _=>?_
    --> i : Fin 18;  x✝ : i ∈ univ  ⊢ gradSqOf i (fun x => g (th x)) x / (2 * Mol.mass i) ≤ 2320 * out (x i)
    have := th_pd g hg x i
    --> this : ∀ (k : Fin 3), pd (unitOf i k) (fun x => g (th x)) x ^ 2 ≤ 39.3 ^ 2 * out (x i)
    have o : 0≤ out (x i) := by unfold out; positivity
    simp only [gradSqOf,Fin.sum_univ_three,molecule]; /-> ⊢ (pd (unitOf i 0) (fun x => g (th x)) x ^ 2 + pd (unitOf i 1) (fun x => g (th x)) x ^ 2 + pd (unitOf i 2) (fun x => g (th x)) x ^ 2) / (2 * 1) ≤ 2320 * out (x i) -/ linarith [this 0,this 1,this 2]
  have m : mean (fun x=>kinetic Mol.mass (fun x=>cos (th x)) x+kinetic Mol.mass (fun x=>sin (th x)) x) ψ+2916*(∫ x,(sin (th x)*ψ x)^2)≤ mean (fun x=>∑ i,7700*out (x i)) ψ := by
    have I := (kw.mul_rapid (show Rapid fun x=>ψ x^2 by fun_prop)).integrable
    --> I : Integrable (fun x => (kinetic Mol.mass (fun x => cos (th x)) x + kinetic Mol.mass (fun x => sin (th x)) x) * ψ x ^ 2) volume
    unfold mean
    --> ⊢ (∫ (x : Fin 18 → Space), … x * ψ x ^ 2) + … ≤ ∫ (x : Fin 18 → Space), (fun x => ∑ i, 7700 * out (x i)) x * ψ x ^ 2
    rw [←integral_const_mul,←integral_add I (by fun_prop)]
    --> ⊢ ∫ (a : Fin 18 → Space), (kinetic Mol.mass (fun x => cos (th x)) a + kinetic Mol.mass (fun x => sin (th x)) a) * ψ a ^ 2 + 2916 * (sin (th a) * ψ a) ^ 2 ≤ …
    refine integral_mono (I.add (by fun_prop)) (by fun_prop) fun x=>?_
    --> x : Fin 18 → Space
    --> ⊢ (kinetic Mol.mass (fun x => cos (th x)) x + kinetic Mol.mass (fun x => sin (th x)) x) * ψ x ^ 2 + 2916 * (sin (th x) * ψ x) ^ 2 ≤ …
    have : sin (th x)^2≤∑ i,out (x i) := by
      by_cases c : ∃i,2.16^2≤ rr (x i)
      --> c : ∃ i, 2.16 ^ 2 ≤ rr (x i)
      · obtain ⟨i,c⟩ := c
        --> i : Fin 18;  c : 2.16 ^ 2 ≤ rr (x i)
        refine le_trans ?_ (single_le_sum (fun _ _=>by unfold out; positivity) (mem_univ i))
        --> ⊢ sin (th x) ^ 2 ≤ out (x i)
        rw [out,if_pos c]; /-> ⊢ sin (th x) ^ 2 ≤ 1 -/ exact sin_sq_le_one _
      --> c : ¬∃ i, 2.16 ^ 2 ≤ rr (x i)
      · push Not at c
        --> c : ∀ (i : Fin 18), rr (x i) < 2.16 ^ 2
        have this (i) : ramp (x i)=0 := max_eq_right (by nlinarith [c i,rho_sq (x i)])
        simp [th,this,pi_div_two_pos.le]; unfold out; /-> ⊢ 0 ≤ ∑ i, if 2.16 ^ 2 ≤ rr (x i) then 1 else 0 -/ positivity
    simp only [←mul_sum,mul_pow,←mul_assoc,←add_mul]
    --> ⊢ (… + … + 2916 * sin (th x) ^ 2) * ψ x ^ 2 ≤ (7700 * ∑ i, out (x i)) * ψ x ^ 2
    gcongr ?_ * _
    --> ⊢ … + 2916 * sin (th x) ^ 2 ≤ 7700 * ∑ i, out (x i)
    linarith [sq_nonneg (sin (th x)),k cos abs_cos_sub_cos_le x,k sin abs_sin_sub_sin_le x]
  have s : (∫ x,(cos (th x)*ψ x)^2)+(∫ x,(sin (th x)*ψ x)^2)=1 := by
    rw [←integral_add (by fun_prop) (by fun_prop)]; /-> ⊢ ∫ (a : Config 18), (cos (th a) * ψ a) ^ 2 + (sin (th a) * ψ a) ^ 2 = 1 -/ simpa [mul_pow,←add_mul] using n
  have s0 : 0≤∫ x,(sin (th x)*ψ x)^2 := by positivity
  have L : Mol.energy (fun x=>cos (th x)*ψ x)<E*∫ x,(cos (th x)*ψ x)^2 := by nlinarith
  have R : Regular (Mol.confine region) := (regular_molecule _ _ _).restrict ad (by
    --> ⊢ 0 < ∫ (x : Config 18), (cos (th x) * ψ x) ^ 2
    have := crude.admits W ((smoothable_pauli 9).admits T1 (pa cos))
    --> this : -2916 * ∫ (x : Config 18), (cos (th x) * ψ x) ^ 2 ≤ Mol.energy fun x => cos (th x) * ψ x
    refine lt_of_le_of_ne (by positivity) fun e=>?_
    --> e : 0 = ∫ (x : Config 18), (cos (th x) * ψ x) ^ 2  ⊢ False
    rw [←e] at this L; linarith) (by
    --> ⊢ ∀ (t : ℝ) (f g : Config 18 → ℝ), Test f → Test g → (∀ (x : Fin 18 → Space), f x ≠ 0 → ∀ (i : Fin 18), x i ∈ region) → (∀ (x : Fin 18 → Space), g x ≠ 0 → ∀ (i : Fin 18), x i ∈ region) → ∀ (x : Fin 18 → Space), (fun x => t * f x + g x) x ≠ 0 → ∀ (i : Fin 18), x i ∈ region
    intro t f g _ _ a b x hx
    --> t : ℝ;  f g : Config 18 → ℝ;  a✝¹ : Test f;  a✝ : Test g
    --> a : ∀ (x : Fin 18 → Space), f x ≠ 0 → ∀ (i : Fin 18), x i ∈ region
    --> b : ∀ (x : Fin 18 → Space), g x ≠ 0 → ∀ (i : Fin 18), x i ∈ region;  x : Fin 18 → Space
    --> hx : (fun x => t * f x + g x) x ≠ 0
    by_cases c : f x=0
    --> c : f x = 0
    · exact b x (by simpa [c] using hx)
    --> c : ¬f x = 0
    · exact a x c)
  exact ⟨R,R.groundEnergy_lt ad L⟩
end
end

-- Module U
def U.Facts : Prop :=
  (∀ «p» : ℕ, «p» < (150 : ℕ) → (((0 : ℝ) < (Numerics.«ba» «p»)) ∧ ((Numerics.«bt» «p») < (3 : ℕ)))) ∧
  (∀ «i» : ℕ, «i» < (9 : ℕ) → ((0 : ℝ) < (Numerics.«bW» «i» «i»))) ∧
  True
section
noncomputable section
open QM Numerics Finset Real
def bb (p:ℕ) := gto (ba p) (.toLp 2 fun k=>bX p k) (fun k=>bl p k)
lemma tri (n) (f:ℕ→ℕ→ℝ) : ∑ p∈range n,∑ q∈range n,f p q=∑ p∈range n,∑ q∈range (p+1),hf p q*(f p q+f q p) := by
  induction n with
  --> ⊢ ∑ p ∈ range 0, ∑ q ∈ range 0, f p q = ∑ p ∈ range 0, ∑ q ∈ range (p + 1), hf p q * (f p q + f q p)
  | zero => simp
  | succ n ih =>
    --> ih : ∑ p ∈ range n, ∑ q ∈ range n, f p q = ∑ p ∈ range n, ∑ q ∈ range (p + 1), hf p q * (f p q + f q p)
    --> ⊢ ∑ p ∈ range (n + 1), ∑ q ∈ range (n + 1), f p q = ∑ p ∈ range (n + 1), …
    conv_rhs => rw [sum_range_succ,←ih,sum_range_succ]
    --> ⊢ … = ∑ p ∈ range n, ∑ q ∈ range n, f p q + (∑ x ∈ range n, hf n x * (f n x + f x n) + hf n n * (f n n + f n n))
    have : ∑ q∈range n,hf n q*(f n q+f q n)=∑ q∈range n,(f n q+f q n) := sum_congr rfl fun q h=>by simp [hf,(mem_range.1 h).ne]
    rw [this]; simp [sum_range_succ,sum_add_distrib,hf]; /-> ⊢ ∑ x ∈ range n, ∑ q ∈ range n, f x q + ∑ q ∈ range n, f n q + (∑ x ∈ range n, f x n + f n n) = ∑ x ∈ range n, ∑ q ∈ range n, f x q + (∑ q ∈ range n, f n q + ∑ x ∈ range n, f x n + 2⁻¹ * (f n n + f n n)) -/ ring
lemma radI {a:ℝ} (h:0< a) (c u v:ℝ) : ∫ r in Set.Ioi c,(u*r+v*r^3)*exp (-a*r^2)=(u*a+v*(1+a*c^2))/(2*a^2)*exp (-a*c^2) := by
  have I (n:ℕ) : Integrable fun r:ℝ=>r^n*exp (-a*r^2) := by
    simpa using integrable_rpow_mul_exp_neg_mul_sq h (s:=n) (by linarith [n.cast_nonneg (α:=ℝ)])
  have D (r:ℝ) : HasDerivAt (fun r=>-((u*a+v*(1+a*r^2))/(2*a^2)*exp (-a*r^2))) ((u*r+v*r^3)*exp (-a*r^2)) r := by
    have p := hasDerivAt_pow 2 r
    --> p : HasDerivAt (fun x => x ^ 2) (↑2 * r ^ (2 - 1)) r
    refine ((((((p.const_mul a).const_add 1).const_mul v).const_add (u*a)).div_const (2*a^2)).mul (p.const_mul (-a)).exp).neg.congr_deriv ?_
    --> ⊢ -(v * (a * (↑2 * r ^ (2 - 1))) / (2 * a ^ 2) * rexp (-a * r ^ 2) + … * (rexp (-a * r ^ 2) * (-a * (↑2 * r ^ (2 - 1))))) = (u * r + v * r ^ 3) * rexp (-a * r ^ 2)
    norm_num; field_simp; /-> ⊢ r * (u * a + v * (1 + a * r ^ 2) + -v) = a * r * (u + v * r ^ 2) -/ ring
  have J : Integrable fun r=>(u*r+v*r^3)*exp (-a*r^2) := (((I 1).const_mul u).add ((I 3).const_mul v)).congr (.of_forall fun r=>by simp only [Pi.add_apply]; /-> r : ℝ  ⊢ u * (r ^ 1 * rexp (-a * r ^ 2)) + v * (r ^ 3 * rexp (-a * r ^ 2)) = (u * r + v * r ^ 3) * rexp (-a * r ^ 2) -/ ring)
  rw [integral_Ioi_of_hasDerivAt_of_tendsto' (fun r _=>D r) J.integrableOn (tendsto_zero_of_hasDerivAt_of_integrableOn_Ioi (a:=c) (fun r _=>D r) J.integrableOn (Integrable.integrableOn ?_))]
  --> ⊢ 0 - -(… * rexp (-a * c ^ 2)) = (u * a + v * (1 + a * c ^ 2)) / (2 * a ^ 2) * rexp (-a * c ^ 2)
  · ring
  --> ⊢ Integrable (fun r => -((u * a + v * (1 + a * r ^ 2)) / (2 * a ^ 2) * rexp (-a * r ^ 2))) volume
  exact (((I 0).const_mul (-(u*a+v)/(2*a^2))).add ((I 2).const_mul (-v*a/(2*a^2)))).congr (.of_forall fun r=>by simp only [Pi.add_apply]; /-> r : ℝ  ⊢ -(u * a + v) / (2 * a ^ 2) * (r ^ 0 * rexp (-a * r ^ 2)) + -v * a / (2 * a ^ 2) * (r ^ 2 * rexp (-a * r ^ 2)) = … -/ ring)
def an (t:ℕ) (θ:ℝ) := if t=0 then 1 else if t=1 then cos θ else sin θ
lemma an_o {s t} (a:s<3) (b:t<3) : ∫ θ in Set.Ioo (-π) π,an s θ*an t θ=if s=t then (if s=0 then 2*π else π) else 0 := by
  rw [←integral_Ioc_eq_integral_Ioo,←intervalIntegral.integral_of_le (by linarith [pi_pos])]
  --> ⊢ ∫ (x : ℝ) in -π..π, an s x * an t x = if s = t then if s = 0 then 2 * π else π else 0
  interval_cases s <;> interval_cases t <;> simp [an,←sq,mul_comm (cos _) (sin _),integral_sin_mul_cos₁] <;> ring
lemma bO_eq {p q} (a:0< ba p∧bt p<3) (b:0< ba q∧bt q<3) : ∫ x,out x*(bb p x*bb q x)=bO p q := by
  obtain ⟨a,a'⟩ := a; obtain ⟨b,b'⟩ := b
  --> a : 0 < ba p;  a' : bt p < 3;  b : 0 < ba q;  b' : bt q < 3
  have ab := add_pos a b
  --> ab : 0 < ba p + ba q
  have e (p) (h:bt p<3) (r z θ) : bb p (cyl r z θ)=exp (-ba p*(z-bz p)^2)*(if bt p=0 then 1 else r)*exp (-ba p*r^2)*an (bt p) θ := by
    have : (.toLp 2 fun k=>bX p k:Space)=onz (bz p) := by ext k; /-> k : Fin 3  ⊢ (WithLp.toLp 2 fun k => bX p ↑k).ofLp k = (onz (bz p)).ofLp k -/ fin_cases k <;> simp [bX,onz]
    rw [bb,this,gto,dist_onz,mul_add,exp_add]
    --> ⊢ (∏ k, ((cyl r z θ).ofLp k - (onz (bz p)).ofLp k) ^ bl p ↑k) * (rexp (-ba p * rr (cyl r z θ)) * rexp (-ba p * ((cyl r z θ).ofLp 2 - bz p) ^ 2)) = …
    interval_cases c : bt p <;> simp [Fin.prod_univ_three,bl,c,an,onz] <;> ring
  have Z : ∫ z,exp (-ba p*(z-bz p)^2)*exp (-ba q*(z-bz q)^2)=ov p q 2 := by
    have this (z) : exp (-ba p*(z-bz p)^2)*exp (-ba q*(z-bz q)^2)=exp (-(ba p*ba q/(ba p+ba q))*(bz p-bz q)^2)*exp (-(ba p+ba q)*(z-bc p q)^2) := by
      simp only [←exp_add,bc]; congr 1; field_simp; /-> ⊢ (-(ba p * (z - bz p) ^ 2) + -(ba q * (z - bz q) ^ 2)) * (ba p + ba q) = -(ba p * ba q * (bz p - bz q) ^ 2) + -(z * (ba p + ba q) - (ba p * bz p + ba q * bz q)) ^ 2 -/ ring
    simp only [this,integral_const_mul]
    --> ⊢ rexp (-(ba p * ba q / (ba p + ba q)) * (bz p - bz q) ^ 2) * ∫ (a : ℝ), rexp (-(ba p + ba q) * (a - bc p q) ^ 2) = ov p q 2
    rw [integral_sub_right_eq_self (fun z=>exp (-(ba p+ba q)*z^2)),integral_gaussian]
    --> ⊢ rexp (-(ba p * ba q / (ba p + ba q)) * (bz p - bz q) ^ 2) * √(π / (ba p + ba q)) = ov p q 2
    simp [ov,bl,bX,qm_overlap,qm_product,qm_expansion]
  let R := fun r:ℝ=>r*(if bt p=0 then 1 else r)*(if bt q=0 then 1 else r)*exp (-(ba p+ba q)*r^2)
  rw [int_cyl (by unfold bb; fun_prop (disch:=assumption)),bO,←Z,←integral_mul_const]
  --> ⊢ ∫ (z : ℝ), ∫ (p_1 : ℝ × ℝ) in Set.Ioi 0 ×ˢ Set.Ioo (-π) π, p_1.1 * (out (cyl p_1.1 z p_1.2) * (bb p (cyl p_1.1 z p_1.2) * bb q (cyl p_1.1 z p_1.2))) = ∫ (a : ℝ), rexp (-ba p * (a - bz p) ^ 2) * rexp (-ba q * (a - bz q) ^ 2) * if bt p = bt q then π * rexp (-(ba p + ba q) * 2.16 ^ 2) * if bt p = 0 then 1 / (ba p + ba q) else (1 + (ba p + ba q) * 2.16 ^ 2) / (2 * (ba p + ba q) ^ 2) else 0
  congr 1; ext z
  --> z : ℝ  ⊢ … = rexp (-ba p * (z - bz p) ^ 2) * rexp (-ba q * (z - bz q) ^ 2) * …
  rw [setIntegral_congr_fun (g:=fun y=>(exp (-ba p*(z-bz p)^2)*exp (-ba q*(z-bz q)^2))*((Set.Ici 2.16).indicator R y.1*(an (bt p) y.2*an (bt q) y.2))) (measurableSet_Ioi.prod measurableSet_Ioo) (by
    --> ⊢ Set.EqOn (fun p_1 => …) (fun y => … * ((Set.Ici 2.16).indicator R y.1 * (an (bt p) y.2 * an (bt q) y.2))) (Set.Ioi 0 ×ˢ Set.Ioo (-π) π)
    intro y hy
    --> y : ℝ × ℝ;  hy : y ∈ Set.Ioi 0 ×ˢ Set.Ioo (-π) π
    --> ⊢ (fun p_1 => p_1.1 * (out (cyl p_1.1 z p_1.2) * (bb p (cyl p_1.1 z p_1.2) * bb q (cyl p_1.1 z p_1.2)))) y = (fun y => rexp (-ba p * (z - bz p) ^ 2) * rexp (-ba q * (z - bz q) ^ 2) * ((Set.Ici 2.16).indicator R y.1 * (an (bt p) y.2 * an (bt q) y.2))) y
    simp only [e p a',e q b',out,rr_cyl,sq_le_sq₀ (show (0:ℝ)≤2.16 by norm_num) (le_of_lt hy.1),Set.indicator,Set.mem_Ici,R,neg_add,add_mul,exp_add]
    split_ifs <;> ring),integral_const_mul]
  --> ⊢ … * ∫ (a : ℝ × ℝ) in Set.Ioi 0 ×ˢ Set.Ioo (-π) π, (Set.Ici 2.16).indicator R a.1 * (an (bt p) a.2 * an (bt q) a.2) ∂volume = rexp (-ba p * (z - bz p) ^ 2) * rexp (-ba q * (z - bz q) ^ 2) * …
  congr 1
  --> ⊢ ∫ (a : ℝ × ℝ) in Set.Ioi 0 ×ˢ Set.Ioo (-π) π, (Set.Ici 2.16).indicator R a.1 * (an (bt p) a.2 * an (bt q) a.2) ∂volume = if bt p = bt q then π * rexp (-(ba p + ba q) * 2.16 ^ 2) * if bt p = 0 then 1 / (ba p + ba q) else (1 + (ba p + ba q) * 2.16 ^ 2) / (2 * (ba p + ba q) ^ 2) else 0
  refine (setIntegral_prod_mul _ (fun θ=>an (bt p) θ*an (bt q) θ) _ _).trans ?_
  --> ⊢ (∫ (x : ℝ) in Set.Ioi 0, (Set.Ici 2.16).indicator R x) * ∫ (y : ℝ) in Set.Ioo (-π) π, an (bt p) y * an (bt q) y ∂volume = …
  rw [an_o a' b',setIntegral_indicator measurableSet_Ici,Set.inter_eq_right.2 (Set.Ici_subset_Ioi.2 (by norm_num)),integral_Ici_eq_integral_Ioi]
  --> ⊢ ((∫ (t : ℝ) in Set.Ioi 2.16, R t) * if bt p = bt q then if bt p = 0 then 2 * π else π else 0) = …
  split_ifs with c d
  --> c : bt p = bt q;  d : bt p = 0
  --> ⊢ (∫ (t : ℝ) in Set.Ioi 2.16, R t) * (2 * π) = π * rexp (-(ba p + ba q) * 2.16 ^ 2) * (1 / (ba p + ba q))
  · rw [show R=fun r=>(1*r+0*r^3)*exp (-(ba p+ba q)*r^2) by simp [R,←c,d],radI ab]; field_simp; /-> ⊢ ba p + ba q + 0 * (1 + (ba p + ba q) * 2.16 ^ 2) = ba p + ba q -/ ring
  --> c : bt p = bt q;  d : ¬bt p = 0
  --> ⊢ (∫ (t : ℝ) in Set.Ioi 2.16, R t) * π = … * ((1 + (ba p + ba q) * 2.16 ^ 2) / (2 * (ba p + ba q) ^ 2))
  · rw [show R=fun r=>(0*r+1*r^3)*exp (-(ba p+ba q)*r^2) by ext r; simp only [R,←c,if_neg d]; ring,radI ab]; /-> ⊢ (0 * (ba p + ba q) + 1 * (1 + (ba p + ba q) * 2.16 ^ 2)) / (2 * (ba p + ba q) ^ 2) * rexp (-(ba p + ba q) * 2.16 ^ 2) * π = … -/ ring
  --> c : ¬bt p = bt q  ⊢ (∫ (t : ℝ) in Set.Ioi 2.16, R t) * 0 = 0
  · simp
lemma hc0_eq (a t u z) : hc0 a t u z=qm_hermite_coulomb a t u 0 0 0 z := by
  unfold hc0; split_ifs with h g
  --> h : t = 0 ∧ u = 0  ⊢ boys 0 (a * z ^ 2) = qm_hermite_coulomb a t u 0 0 0 z
  · have c (x) : qm_gauss_coefficient 0 0 x=1 := by rw [qm_gauss_coefficient]; simp
    have d (x e t) : qm_boys_down 0 0 x e t=t := by rw [qm_boys_down]; /-> ⊢ (if 0 = 0 then t else (2 * x * qm_boys_down (0 + 1) (0 - 1) x e t + e) / (2 * ↑0 + 1)) = t -/ simp
    simp [h.1,h.2,qm_hermite_coulomb,c,d]
  --> h : ¬(t = 0 ∧ u = 0);  g : t = 1 ∨ u = 1  ⊢ 0 = qm_hermite_coulomb a t u 0 0 0 z
  · have this (n) : qm_gauss_coefficient 1 n 0=0 := by rw [qm_gauss_coefficient]; /-> ⊢ (if 1 < n ∨ 2 * n < 1 then 0 else if n = 0 then 1 else 0 * qm_gauss_coefficient (1 - 1) (n - 1) 0 + ↑(1 - 1) * qm_gauss_coefficient (1 - 2) (n - 1) 0) = 0 -/ split_ifs <;> first | omega | simp
    rcases g with rfl|rfl <;> simp only [qm_hermite_coulomb,this,zero_mul,mul_zero,sum_const_zero]
  --> h : ¬(t = 0 ∧ u = 0);  g : ¬(t = 1 ∨ u = 1)
  --> ⊢ qm_hermite_coulomb a t u 0 0 0 z = qm_hermite_coulomb a t u 0 0 0 z
  · rfl
lemma fb_eq {x:ℝ} (h:0<x) : fb x=boys 0 x := by
  have := softCoulomb_eq_erf 1 (sqrt_pos.2 h).ne'
  --> this : softCoulomb 1 √x = erf (1 * √x) / √x
  rw [softCoulomb_eq_boys,sq_sqrt h.le] at this
  --> this : 2 * 1 / √π * boys 0 (1 ^ 2 * x) = erf (1 * √x) / √x
  simp only [one_pow,one_mul] at this
  --> this : 2 * 1 / √π * boys 0 x = erf √x / √x
  rw [fb,←this]; /-> ⊢ √π / 2 * (2 * 1 / √π * boys 0 x) = boys 0 x -/ field_simp
lemma fb1 {x:ℝ} (h:0<x) : (fb x-exp (-x))/(2*x)=boys 1 x := by
  have := intervalIntegral.integral_eq_sub_of_hasDerivAt (a:=0) (b:=1) (f':=fun t=>exp (-x*t^2)-2*x*(t^2*exp (-x*t^2))) (fun t _=>((hasDerivAt_id' t).fun_mul ((hasDerivAt_pow 2 t).const_mul (-x)).exp).congr_deriv (by norm_num; ring)) (Continuous.intervalIntegrable (by fun_prop) _ _)
  --> this : ∫ (y : ℝ) in 0..1, rexp (-x * y ^ 2) - 2 * x * (y ^ 2 * rexp (-x * y ^ 2)) = 1 * rexp (-x * 1 ^ 2) - 0 * rexp (-x * 0 ^ 2)
  rw [intervalIntegral.integral_sub (Continuous.intervalIntegrable (by fun_prop) _ _) (Continuous.intervalIntegrable (by fun_prop) _ _),intervalIntegral.integral_const_mul] at this
  --> this : (∫ (x_1 : ℝ) in 0..1, rexp (-x * x_1 ^ 2)) - 2 * x * ∫ (x_1 : ℝ) in 0..1, x_1 ^ 2 * rexp (-x * x_1 ^ 2) = …
  rw [fb_eq h,div_eq_iff (by positivity)]
  --> ⊢ boys 0 x - rexp (-x) = boys 1 x * (2 * x)
  norm_num [boys] at this ⊢; /-> this : (∫ (x_1 : ℝ) in 0..1, rexp (-(x * x_1 ^ 2))) - 2 * x * ∫ (x_1 : ℝ) in 0..1, x_1 ^ 2 * rexp (-(x * x_1 ^ 2)) = rexp (-x)  ⊢ (∫ (t : ℝ) in 0..1, rexp (-(x * t ^ 2))) - rexp (-x) = (∫ (t : ℝ) in 0..1, t ^ 2 * rexp (-(x * t ^ 2))) * (2 * x) -/ linarith
lemma hc_eq (a t u z) : hc a t u z=qm_hermite_coulomb a t u 0 0 0 z := by
  have e (x:ℝ) : (if 0.01<x then (fb x-exp (-x))/(2*x) else boys 1 x)=boys 1 x := ite_eq_right_iff.2 fun h=>fb1 (by linarith)
  simp only [hc,e]; split_ifs with h g
  --> h : t = 0 ∧ u = 0 ∧ 1e-7 < a * z ^ 2  ⊢ fb (a * z ^ 2) = qm_hermite_coulomb a t u 0 0 0 z
  · rw [←hc0_eq,hc0,if_pos ⟨h.1,h.2.1⟩,fb_eq (by linarith [h.2.2])]
  --> h : ¬(t = 0 ∧ u = 0 ∧ 1e-7 < a * z ^ 2);  g : t = 2 ∧ u = 0 ∨ t = 0 ∧ u = 2
  --> ⊢ -2 * a * boys 1 (a * z ^ 2) = qm_hermite_coulomb a t u 0 0 0 z
  · have c (x) : qm_gauss_coefficient 0 0 x=1 := by rw [qm_gauss_coefficient]; simp
    have c1 (n) : qm_gauss_coefficient 1 n 0=0 := by rw [qm_gauss_coefficient]; split_ifs <;> first | omega | simp
    have c2 : qm_gauss_coefficient 0 1 0=0 := by rw [qm_gauss_coefficient]; /-> ⊢ (if 0 < 1 ∨ 2 * 1 < 0 then 0 else if 1 = 0 then 1 else 0 * qm_gauss_coefficient (0 - 1) (1 - 1) 0 + ↑(0 - 1) * qm_gauss_coefficient (0 - 2) (1 - 1) 0) = 0 -/ simp
    have d0 : qm_gauss_coefficient 2 0 0=0 := by rw [qm_gauss_coefficient]; /-> ⊢ (if 2 < 0 ∨ 2 * 0 < 2 then 0 else if 0 = 0 then 1 else 0 * qm_gauss_coefficient (2 - 1) (0 - 1) 0 + ↑(2 - 1) * qm_gauss_coefficient (2 - 2) (0 - 1) 0) = 0 -/ simp
    have d1 : qm_gauss_coefficient 2 1 0=1 := by rw [qm_gauss_coefficient]; /-> ⊢ (if 2 < 1 ∨ 2 * 1 < 2 then 0 else if 1 = 0 then 1 else 0 * qm_gauss_coefficient (2 - 1) (1 - 1) 0 + ↑(2 - 1) * qm_gauss_coefficient (2 - 2) (1 - 1) 0) = 1 -/ norm_num [c]
    have d2 : qm_gauss_coefficient 2 2 0=0 := by rw [qm_gauss_coefficient]; /-> ⊢ (if 2 < 2 ∨ 2 * 2 < 2 then 0 else if 2 = 0 then 1 else 0 * qm_gauss_coefficient (2 - 1) (2 - 1) 0 + ↑(2 - 1) * qm_gauss_coefficient (2 - 2) (2 - 1) 0) = 0 -/ norm_num [c2]
    refine Eq.trans ?_ (hermiteCoulomb_eq (p:=a) (l:=![t,u,0]) (X:=onz z))
    --> ⊢ -2 * a * boys 1 (a * z ^ 2) = hermiteCoulomb 0 a ![t, u, 0] (onz z)
    rw [hermiteCoulomb_eq_sum]
    --> ⊢ -2 * a * boys 1 (a * z ^ 2) = ∑ i ∈ range (![t, u, 0] 0 + 1), qm_gauss_coefficient (![t, u, 0] 0) i ((onz z).ofLp 0) * ∑ j ∈ range (![t, u, 0] 1 + 1), qm_gauss_coefficient (![t, u, 0] 1) j ((onz z).ofLp 1) * ∑ k ∈ range (![t, u, 0] 2 + 1), qm_gauss_coefficient (![t, u, 0] 2) k ((onz z).ofLp 2) * ((-2 * a) ^ (0 + i + j + k) * boys (0 + i + j + k) (a * ((onz z).ofLp 0 ^ 2 + (onz z).ofLp 1 ^ 2 + (onz z).ofLp 2 ^ 2)))
    rcases g with ⟨rfl,rfl⟩|⟨rfl,rfl⟩ <;> simp [onz,sum_range_succ,c,d0,d1,d2]
  --> h : ¬(t = 0 ∧ u = 0 ∧ 1e-7 < a * z ^ 2);  g : ¬(t = 2 ∧ u = 0 ∨ t = 0 ∧ u = 2)
  --> ⊢ hc0 a t u z = qm_hermite_coulomb a t u 0 0 0 z
  · exact hc0_eq ..
lemma upper (F:U.Facts) {E:ℝ} (E0:E≤0) (H:Eup<E) : Regular (Mol.confine region) ∧ quantity<E := by
  obtain ⟨A,B,-⟩ := F
  --> A : ∀ p < 150, 0 < ba p ∧ bt p < 3;  B : ∀ i < 9, 0 < bW i i
  try simp only [mem_range] at A B
  have T : ∀p<150,Trial (bb p) := fun p h=>by have := (A p h).1; unfold bb; /-> p : ℕ;  h : p < 150;  this : 0 < ba p  ⊢ Trial (gto (ba p) (WithLp.toLp 2 fun k => bX p ↑k) fun k => bl p ↑k) -/ fun_prop (disch:=assumption)
  have ab {p q} (a:p<150) (b:q<150) := add_pos (A p a).1 (A q b).1
  --> ab : ∀ {p q : ℕ}, p < 150 → q < 150 → 0 < ba p + ba q
  have O : Orbitals 9 (combine 150 bb bU) := orbitals_of_gramSchmidt T bS bC bW (fun p a q b=>by rw [bb,bb,gto_overlap (ab a b),bS,prod_range]; rfl) (fun j _ i _=>by rw [bW]) (fun i p=>by rw [bU]) B
  obtain ⟨t,P,n⟩ := occupy_spec (N:=18) O O rfl
  --> t : Trial (occupy 18 9 (combine 150 bb bU) (combine 150 bb bU))
  --> P : Pauli 9 (occupy 18 9 (combine 150 bb bU) (combine 150 bb bU))
  --> n : ∫ (x : Config 18), occupy 18 9 (combine 150 bb bU) (combine 150 bb bU) x ^ 2 = 1
  refine wall t P n E0 (lt_of_eq_of_lt ?_ H)
  --> ⊢ (Mol.perturb fun x => ∑ i, 7700 * out (x i)).energy (occupy 18 9 (combine 150 bb bU) (combine 150 bb bU)) = Eup
  have el := elements_form (S:=Mol.perturb fun x=>∑ i,7700*out (x i)) (c:=nrep) (v:=fun x=>7700*out x-Vn x) (w:=fun x y=>1/‖x-y‖) (fun _=>rfl)
    {eq:=fun x=>by simp only [Particles.perturb,pot_eq,sum_sub_distrib]; /-> x : Config 18  ⊢ ∑ i, ∑ j < i, 1 / ‖x i - x j‖ - ∑ i, Vn (x i) + nrep + ∑ i, 7700 * out (x i) = nrep + (∑ i, 7700 * out (x i) - ∑ i, Vn (x i)) + ∑ i, ∑ j < i, 1 / ‖x i - x j‖ -/ ring
     symm:=fun x y=>by rw [norm_sub_rev]}
  --> el : Elements (form (Mol.perturb fun x => ∑ i, 7700 * out (x i))) nrep (form₁ fun x => 7700 * out x - Vn x) fun ρ σ => ∫ (y : Space) (z : Space), ρ y * σ z * (1 / ‖y - z‖)
  rw [←form_self,el.density T (P:=bP) (Q:=bP) O O rfl (fun _ _=>rfl) (fun _ _=>rfl),Eup]
  have l2 (p) : bl p 2=0 := rfl
  refine congrArg₂ (·+·) (congrArg _ ?_) (congrArg (·/2) ?_)
  --> ⊢ ∑ p ∈ range 150, ∑ q ∈ range 150, (bP p q + bP p q) * form₁ (fun x => 7700 * out x - Vn x) (bb p) (bb q) = ∑ p ∈ range 150, ∑ q ∈ range 150, (bP p q + bP p q) * ((∑ k ∈ range 3, bT p q k) / 2 - ∑ a ∈ range 5, nZ a * bV p q (nz a) + 7700 * bO p q)
  · refine sum_congr rfl fun p a=>sum_congr rfl fun q b=>congrArg _ ?_
    --> p : ℕ;  a : p ∈ range 150;  q : ℕ;  b : q ∈ range 150  ⊢ … = … + 7700 * bO p q
    rw [mem_range] at a b
    --> a : p < 150;  b : q < 150
    have tp := T p a; have tq := T q b
    --> tp : Trial (bb p);  tq : Trial (bb q)
    have v (z) : ∫ x,1/‖x-onz z‖*(bb p x*bb q x)=bV p q z := by
      rw [bb,bb,gto_coulomb (ab a b)]
      --> ⊢ (2 * π / (ba p + ba q) * hermiteSum (ba p) (WithLp.toLp 2 fun k => bX p ↑k) (fun k => bl p ↑k) (ba q) (WithLp.toLp 2 fun k => bX q ↑k) (fun k => bl q ↑k) fun t => hermiteCoulomb 0 (ba p + ba q) t (productCentre (ba p) (WithLp.toLp 2 fun k => bX p ↑k) (ba q) (WithLp.toLp 2 fun k => bX q ↑k) - onz z)) = bV p q z
      simp [hermiteSum,hermiteCoulomb_eq,bV,bE,bc,productCentre,l2,bX,onz]
    have k (k:Fin 3) : ∫ x,pd (unit k) (bb p) x*pd (unit k) (bb q) x=bT p q k := by
      rw [bb,bb,gto_slopes (ab a b),bT,prod_range]; simp only [Fin.val_inj]; /-> ⊢ (∏ x, if x = k then qm_slopes (ba p) (bX p ↑x) (bl p ↑x) (ba q) (bX q ↑x) (bl q ↑x) else qm_overlap (ba p) (bX p ↑x) (bl p ↑x) (ba q) (bX q ↑x) (bl q ↑x)) = ∏ x, if x = k then qm_slopes (ba p) (bX p ↑x) (bl p ↑x) (ba q) (bX q ↑x) (bl q ↑x) else ov p q ↑x -/ rfl
    simp only [form₁,Vn,sub_mul,sum_mul,mul_assoc]
    --> ⊢ ∫ (x : Space), ∑ k, pd (unit k) (bb p) x * pd (unit k) (bb q) x / 2 + (7700 * (out x * (bb p x * bb q x)) - ∑ x_1 ∈ range 5, nZ x_1 * (1 / ‖x - onz (nz x_1)‖ * (bb p x * bb q x))) = …
    simp (disch:=fun_prop) only [integral_add,integral_sub,integral_finsetSum,integral_const_mul,integral_div]
    --> ⊢ ∑ x, (∫ (a : Space), pd (unit x) (bb p) a * pd (unit x) (bb q) a) / 2 + ((7700 * ∫ (a : Space), out a * (bb p a * bb q a)) - ∑ x ∈ range 5, nZ x * ∫ (a : Space), 1 / ‖a - onz (nz x)‖ * (bb p a * bb q a)) = …
    simp only [v,k,bO_eq (A p a) (A q b),sum_range,←sum_div]; /-> ⊢ (∑ i, bT p q ↑i) / 2 + (7700 * bO p q - ∑ i, nZ ↑i * bV p q (nz ↑i)) = (∑ i, bT p q ↑i) / 2 - ∑ i, nZ ↑i * bV p q (nz ↑i) + 7700 * bO p q -/ ring
  --> ⊢ ∑ p ∈ range 150, ∑ q ∈ range 150, ∑ r ∈ range 150, ∑ s ∈ range 150, ((bP p q + bP p q) * (bP r s + bP r s) - bP p s * bP q r - bP p s * bP q r) * ∫ (y : Space) (z : Space), (bb p * bb q) y * (bb r * bb s) z * (1 / ‖y - z‖) = ∑ p ∈ range 150, ∑ q ∈ range (p + 1), hf p q * ∑ r ∈ range 150, ∑ s ∈ range (r + 1), hf r s * term p q r s
  · have s (p q) : bP p q=bP q p := by simp only [bP,mul_comm]
    rw [tri]
    --> ⊢ ∑ p ∈ range 150, ∑ q ∈ range (p + 1), hf p q * ((∑ r ∈ range 150, …) + ∑ r ∈ range 150, ∑ s ∈ range 150, ((bP q p + bP q p) * (bP r s + bP r s) - bP q s * bP p r - bP q s * bP p r) * ∫ (y : Space) (z : Space), (bb q * bb p) y * (bb r * bb s) z * (1 / ‖y - z‖)) = …
    refine sum_congr rfl fun p a=>sum_congr rfl fun q b=>congrArg _ ?_
    --> p : ℕ;  a : p ∈ range 150;  q : ℕ;  b : q ∈ range (p + 1)  ⊢ (long)
    simp only [←sum_add_distrib]; rw [tri]
    refine sum_congr rfl fun r c=>sum_congr rfl fun u d=>congrArg _ ?_
    --> r : ℕ;  c : r ∈ range 150;  u : ℕ;  d : u ∈ range (r + 1)  ⊢ (long)
    rw [mem_range] at a b c d
    --> a : p < 150;  b : q < p + 1;  c : r < 150;  d : u < r + 1  ⊢ (long)
    have g : ∫ x,∫ y,(bb p*bb q) x*(bb r*bb u) y*(1/‖x-y‖)=bG p q r u := by
      simp only [Pi.mul_apply,mul_one_div,bb]
      --> ⊢ ∫ (x : Space) (y : Space), gto (ba p) (WithLp.toLp 2 fun k => bX p ↑k) (fun k => bl p ↑k) x * gto (ba q) (WithLp.toLp 2 fun k => bX q ↑k) (fun k => bl q ↑k) x * (gto (ba r) (WithLp.toLp 2 fun k => bX r ↑k) (fun k => bl r ↑k) y * gto (ba u) (WithLp.toLp 2 fun k => bX u ↑k) (fun k => bl u ↑k) y) / ‖x - y‖ = bG p q r u
      rw [gto_repulsion (ab a (by omega)) (ab c (by omega))]
      simp [hermiteSum,hermiteCoulomb_eq,bG,hc_eq,bE,bc,productCentre,l2,bX]
    rw [mul_comm (bb q),mul_comm (bb u),g,s q p,s u r]
    --> ⊢ ((bP p q + bP p q) * (bP r u + bP r u) - bP p u * bP q r - bP p u * bP q r) * bG p q r u + ((bP p q + bP p q) * (bP r u + bP r u) - bP q u * bP p r - bP q u * bP p r) * bG p q r u + (((bP p q + bP p q) * (bP r u + bP r u) - bP p r * bP q u - bP p r * bP q u) * bG p q r u + ((bP p q + bP p q) * (bP r u + bP r u) - bP q r * bP p u - bP q r * bP p u) * bG p q r u) = term p q r u
    simp only [term]; split_ifs with z
    --> z : 16 * bP p q * bP r u - 4 * bP p u * bP q r - 4 * bP p r * bP q u = 0
    --> ⊢ ((bP p q + bP p q) * (bP r u + bP r u) - bP p u * bP q r - bP p u * bP q r) * bG p q r u + ((bP p q + bP p q) * (bP r u + bP r u) - bP q u * bP p r - bP q u * bP p r) * bG p q r u + (((bP p q + bP p q) * (bP r u + bP r u) - bP p r * bP q u - bP p r * bP q u) * bG p q r u + ((bP p q + bP p q) * (bP r u + bP r u) - bP q r * bP p u - bP q r * bP p u) * bG p q r u) = 0
    · linear_combination bG p q r u*z
    --> z : ¬16 * bP p q * bP r u - 4 * bP p u * bP q r - 4 * bP p r * bP q u = 0
    --> ⊢ … = (16 * bP p q * bP r u - 4 * bP p u * bP q r - 4 * bP p r * bP q u) * bG p q r u
    · ring
end
end

-- Module B
section
noncomputable section
open QM Numerics Finset Real
section
variable {X Y Z:Type} [NormedAddCommGroup X] [MeasurableSpace X] [NormedAddCommGroup Y] [MeasurableSpace Y] [NormedAddCommGroup Z] [MeasurableSpace Z]
@[fun_prop] structure LB (f:X→Y) : Prop where
  m : Measurable f
  b : ∀R:ℝ,∃C:ℝ,∀x,‖x‖≤R→‖f x‖≤C
lemma clb [ProperSpace X] [BorelSpace X] [BorelSpace Y] {f:X→Y} (h:Continuous f) : LB f := ⟨h.measurable,fun R=>by simpa using (isCompact_closedBall (0:X) R).exists_bound_of_continuousOn h.continuousOn⟩
@[fun_prop] lemma LB.id : LB fun x:X=>x := ⟨measurable_id,fun R=>⟨R,fun _ h=>h⟩⟩
@[fun_prop] lemma LB.const (y:Y) : LB fun _:X=>y := ⟨measurable_const,fun _=>⟨‖y‖,by simp⟩⟩
@[fun_prop] lemma LB.comp {g:Y→Z} {f:X→Y} (a:LB g) (b:LB f) : LB fun x=>g (f x) := ⟨a.m.comp b.m,fun R=>let ⟨C,h⟩:=b.b R; let ⟨D,k⟩:=a.b C; ⟨D,fun x e=>k _ (h x e)⟩⟩
@[fun_prop] lemma LB.pair {g:X→Z} {f:X→Y} (a:LB g) (b:LB f) : LB fun x=>(g x,f x) := ⟨a.m.prodMk b.m,fun R=>let ⟨C,h⟩:=a.b R; let ⟨D,k⟩:=b.b R; ⟨max C D,fun x e=>max_le_max (h x e) (k x e)⟩⟩
@[fun_prop] lemma LB.fst {f:X→Y×Z} (a:LB f) : LB fun x=>(f x).1 := LB.comp ⟨measurable_fst,fun R=>⟨R,fun x=>(norm_fst_le x).trans⟩⟩ a
@[fun_prop] lemma LB.snd {f:X→Y×Z} (a:LB f) : LB fun x=>(f x).2 := LB.comp ⟨measurable_snd,fun R=>⟨R,fun x=>(norm_snd_le x).trans⟩⟩ a
variable {f g:X→ℝ}
@[fun_prop] lemma LB.add (a:LB f) (b:LB g) : LB fun x=>f x+g x := (clb continuous_add).comp (a.pair b)
@[fun_prop] lemma LB.sub (a:LB f) (b:LB g) : LB fun x=>f x-g x := (clb continuous_sub).comp (a.pair b)
@[fun_prop] lemma LB.mul (a:LB f) (b:LB g) : LB fun x=>f x*g x := (clb continuous_mul).comp (a.pair b)
@[fun_prop] lemma LB.pow (a:LB f) (n:ℕ) : LB fun x=>f x^n := (clb (continuous_pow n)).comp a
@[fun_prop] lemma LB.rexp (a:LB f) : LB fun x=>exp (f x) := (clb continuous_exp).comp a
@[fun_prop] lemma LB.sum (s:Finset ℕ) {f:ℕ→X→ℝ} (h:∀i,LB (f i)) : LB fun x=>∑ i∈s,f i x := by
  induction s using Finset.induction with
  --> ⊢ LB fun x => ∑ i ∈ ∅, f i x
  | empty => exact LB.const 0
  --> i : ℕ;  a : i ∉ s;  b : LB fun x => ∑ i ∈ s, f i x  ⊢ LB fun x => ∑ i ∈ insert i s, f i x
  | insert i s a b => simp only [sum_insert a]; /-> ⊢ LB fun x => f i x + ∑ i ∈ s, f i x -/ exact (h i).add b
@[fun_prop] lemma cm_c (a b n) : Continuous (cosineMode a b n) := by unfold cosineMode; fun_prop
@[fun_prop] lemma cm_l (a b n) : LB (cosineMode a b n) := clb (cm_c a b n)
@[fun_prop] lemma LB.par {f:X→ℝ→ℝ} (h:LB fun p:X×ℝ=>f p.1 p.2) (a b:ℝ) : LB fun x=>∫ t in Set.Ico a b,f x t := by
  refine ⟨h.m.stronglyMeasurable.integral_prod_right'.measurable,fun R=>?_⟩
  --> R : ℝ  ⊢ ∃ C, ∀ (x : X), ‖x‖ ≤ R → ‖∫ (t : ℝ) in Set.Ico a b, f x t‖ ≤ C
  obtain ⟨C,c⟩ := h.b (max R (max |a| |b|))
  --> C : ℝ;  c : ∀ (x : X × ℝ), ‖x‖ ≤ max R (max |a| |b|) → ‖f x.1 x.2‖ ≤ C
  exact ⟨_,fun x e=>norm_setIntegral_le_of_norm_le_const (by simp) fun t k=>c (x,t) (max_le_max e (abs_le_max_abs_abs k.1 k.2.le))⟩
lemma LB.on (h:LB f) {μ:Measure X} {s:Set X} (b:Bornology.IsBounded s) (m:MeasurableSet s) (v:μ s≠⊤) : IntegrableOn f s μ := by
  obtain ⟨R,r⟩ := b.exists_norm_le
  --> R : ℝ;  r : ∀ x ∈ s, ‖x‖ ≤ R
  obtain ⟨C,c⟩ := h.b R
  --> C : ℝ;  c : ∀ (x : X), ‖x‖ ≤ R → ‖f x‖ ≤ C
  exact Measure.integrableOn_of_bounded v h.m.aestronglyMeasurable (ae_restrict_of_forall_mem m fun x e=>c x (r x e))
class Nice (μ:Measure X) : Prop where
  i : ∀f:X→ℝ,LB f→Integrable f μ
abbrev iv (a b:ℝ) := volume.restrict (Set.Ico a b)
instance nice1 (a b) : Nice (iv a b) := ⟨fun _ h=>h.on (Metric.isBounded_Ico a b) measurableSet_Ico (by simp)⟩
instance nice2 (a b c d) : Nice ((iv a b).prod (iv c d)) := ⟨fun _ h=>by
  --> ⊢ Integrable x✝ ((iv a b).prod (iv c d))
  rw [Measure.prod_restrict]
  --> ⊢ Integrable x✝ ((volume.prod volume).restrict (Set.Ico a b ×ˢ Set.Ico c d))
  have B := (Metric.isBounded_Ico a b).prod (Metric.isBounded_Ico c d)
  --> B : Bornology.IsBounded (Set.Ico a b ×ˢ Set.Ico c d)
  exact h.on B (measurableSet_Ico.prod measurableSet_Ico) B.measure_lt_top.ne⟩
variable {μ:Measure X} [Nice μ]
lemma LB.i (h:LB f) : Integrable f μ := Nice.i f h
lemma iadd (a:LB f) (b:LB g) : ∫ x,f x+g x ∂μ=∫ x,f x ∂μ+∫ x,g x ∂μ := integral_add a.i b.i
lemma isub (a:LB f) (b:LB g) : ∫ x,f x-g x ∂μ=∫ x,f x ∂μ-∫ x,g x ∂μ := integral_sub a.i b.i
lemma isum (s:Finset ℕ) {f:ℕ→X→ℝ} (h:∀i,LB (f i)) : ∫ x,∑ i∈s,f i x ∂μ=∑ i∈s,∫ x,f i x ∂μ := integral_finsetSum s fun i _=>(h i).i
lemma imono (h:∀x,f x≤ g x) (a:LB f:=by fun_prop) (b:LB g:=by fun_prop) : ∫ x,f x ∂μ≤∫ x,g x ∂μ := integral_mono a.i b.i h
macro "isplit" loc:(Lean.Parser.Tactic.location)? : tactic => `(tactic| simp (disch:=intros; fun_prop) only [iadd,isub,isum,integral_const_mul] $[$loc]?)
lemma ilin (s:Finset ℕ) (c:ℕ→ℝ) {e:ℕ→X→ℝ} (h:∀i,LB (e i)) (a:LB f) : ∫ x,(∑ i∈s,c i*e i x)*f x ∂μ=∑ i∈s,c i*∫ x,e i x*f x ∂μ := by
  simp only [sum_mul,mul_assoc]; /-> ⊢ ∫ (x : X), ∑ x_1 ∈ s, c x_1 * (e x_1 x * f x) ∂μ = ∑ i ∈ s, c i * ∫ (x : X), e i x * f x ∂μ -/ isplit
def ip (μ:Measure X) (w f g:X→ℝ) := ∫ x,f x*(w x*g x) ∂μ
lemma ipc (w f g:X→ℝ) : ip μ w f g=ip μ w g f := by unfold ip; congr 1; ext; /-> x✝ : X  ⊢ f x✝ * (w x✝ * g x✝) = g x✝ * (w x✝ * f x✝) -/ ring
lemma ipl (s:Finset ℕ) (c:ℕ→ℝ) {e:ℕ→X→ℝ} (h:∀i,LB (e i)) (a:LB f) (b:LB g) : ip μ f (fun x=>∑ i∈s,c i*e i x) g=∑ i∈s,c i*ip μ f (e i) g := ilin s c h (a.mul b)
lemma ipr (s:Finset ℕ) (c:ℕ→ℝ) {e:ℕ→X→ℝ} (h:∀i,LB (e i)) (a:LB f) (b:LB g) : ip μ f g (fun x=>∑ i∈s,c i*e i x)=∑ i∈s,c i*ip μ f g (e i) := by simp only [ipc f g]; /-> ⊢ ip μ f (fun x => ∑ i ∈ s, c i * e i x) g = ∑ x ∈ s, c x * ip μ f (e x) g -/ exact ipl s c h a b
lemma BS {n r:ℕ} {e g:ℕ→X→ℝ} {w W:X→ℝ} (he:∀i,LB (e i)) (hg:∀i,LB (g i)) (hw:LB w) (hW:LB W) (h:LB f) (p:∀x,0<W x∧w x=1/W x) (M:ℕ→ℕ→ℝ)
    (H:psd n fun i j=>(if i=j then 1 else 0)-ip μ w (e i) (e j)+∑ a∈range r,M i a*(2*ip μ w (e j) (g a)-M j a-∑ b∈range r,M j b*ip μ w (g b) (g a))) :
    ∑ i∈range n,(∫ x,e i x*f x ∂μ)^2≤(∫ x,W x*f x^2 ∂μ)+∑ a∈range r,(∫ x,g a x*f x ∂μ)^2 := by
  let c := fun i=>∫ x,e i x*f x ∂μ
  let s := fun a=>∑ i∈range n,c i*M i a
  let y := fun x=>∑ i∈range n,c i*e i x
  let z := fun x=>∑ a∈range r,s a*g a x
  have hy : LB y := by fun_prop
  have hz : LB z := by fun_prop
  have A : ∫ x,2*(y x*f x)-2*(z x*f x)-y x*(w x*y x)+2*(y x*(w x*z x))-z x*(w x*z x) ∂μ≤∫ x,W x*f x^2 ∂μ := imono fun x=>by
    --> x : X
    --> ⊢ 2 * (y x * f x) - 2 * (z x * f x) - y x * (w x * y x) + 2 * (y x * (w x * z x)) - z x * (w x * z x) ≤ W x * f x ^ 2
    obtain ⟨a,b⟩ := p x
    --> a : 0 < W x;  b : w x = 1 / W x
    rw [b]; field_simp; /-> ⊢ 2 * f x * (y x - z x) * W x - y x ^ 2 + 2 * y x * z x - z x ^ 2 ≤ f x ^ 2 * W x ^ 2 -/ nlinarith [sq_nonneg (y x-z x-W x*f x)]
  isplit at A
  --> A : 2 * ∫ (a : X), y a * f a ∂μ - 2 * ∫ (a : X), z a * f a ∂μ - ∫ (x : X), y x * (w x * y x) ∂μ + 2 * ∫ (a : X), y a * (w a * z a) ∂μ - ∫ (x : X), z x * (w x * z x) ∂μ ≤ ∫ (x : X), W x * f x ^ 2 ∂μ
  have H := H c
  have q (a) : ∑ j∈range n,c j*(2*ip μ w (e j) (g a)-M j a-∑ b∈range r,M j b*ip μ w (g b) (g a))=2*ip μ w y (g a)-s a-ip μ w z (g a) := by
    rw [ipl _ _ he hw (hg a),ipl _ _ hg hw (hg a)]
    --> ⊢ … = 2 * ∑ i ∈ range n, c i * ip μ w (e i) (g a) - s a - ∑ i ∈ range r, s i * ip μ w (g i) (g a)
    simp only [mul_sub,sum_sub_distrib,s,mul_sum,sum_mul,mul_assoc,mul_left_comm _ (2:ℝ)]; /-> ⊢ ∑ x ∈ range n, 2 * (c x * ip μ w (e x) (g a)) - ∑ x ∈ range n, c x * M x a - ∑ x ∈ range n, ∑ i ∈ range r, c x * (M x i * ip μ w (g i) (g a)) = ∑ i ∈ range n, 2 * (c i * ip μ w (e i) (g a)) - ∑ i ∈ range n, c i * M i a - ∑ x ∈ range r, ∑ x_1 ∈ range n, c x_1 * (M x_1 x * ip μ w (g x) (g a)) -/ rw [sum_comm]
  have k (B:ℕ→ℕ→ℝ) : ∑ i∈range n,∑ j∈range n,c i*(∑ a∈range r,M i a*B j a)*c j=∑ a∈range r,s a*∑ j∈range n,c j*B j a := by
    simp only [s,sum_mul_sum]; simp only [mul_sum,sum_mul]
    --> ⊢ ∑ x ∈ range n, ∑ x_1 ∈ range n, ∑ i ∈ range r, c x * (M x i * B x_1 i) * c x_1 = ∑ x ∈ range r, ∑ i ∈ range n, ∑ j ∈ range n, c i * M i x * (c j * B j x)
    rw [sum_comm (s:=range r)]; refine sum_congr rfl fun i _=>?_
    --> i : ℕ;  x✝ : i ∈ range n
    --> ⊢ ∑ x ∈ range n, ∑ i_1 ∈ range r, c i * (M i i_1 * B x i_1) * c x = ∑ x ∈ range r, …
    rw [sum_comm]; /-> ⊢ ∑ y ∈ range r, ∑ x ∈ range n, c i * (M i y * B x y) * c x = … -/ exact sum_congr rfl fun _ _=>sum_congr rfl fun _ _=>by ring
  simp only [mul_add,add_mul,sum_add_distrib,k,q] at H
  have yy : ∑ i∈range n,∑ j∈range n,c i*ip μ w (e i) (e j)*c j=ip μ w y y := by
    rw [ipl _ _ he hw hy]; refine sum_congr rfl fun i _=>?_
    --> i : ℕ;  x✝ : i ∈ range n  ⊢ ∑ j ∈ range n, c i * ip μ w (e i) (e j) * c j = c i * ip μ w (e i) y
    rw [ipr _ _ he hw (he i),mul_sum]; /-> ⊢ ∑ j ∈ range n, c i * ip μ w (e i) (e j) * c j = ∑ i_1 ∈ range n, c i * (c i_1 * ip μ w (e i) (e i_1)) -/ exact sum_congr rfl fun _ _=>by ring
  have dd : ∑ i∈range n,∑ j∈range n,c i*(if i=j then 1 else 0)*c j=∑ i∈range n,c i*c i := sum_congr rfl fun i h=>by simp [mem_range.1 h]
  simp only [mul_sub,sub_mul,sum_sub_distrib,yy,dd,mul_left_comm _ (2:ℝ),←mul_sum] at H
  --> H : 0 ≤ ∑ i ∈ range n, c i * c i - ip μ w y y + (2 * ∑ i ∈ range r, s i * ip μ w y (g i) - ∑ x ∈ range r, s x * s x - ∑ x ∈ range r, s x * ip μ w z (g x))
  rw [←ipr _ _ hg hw hy,←ipr _ _ hg hw hz] at H
  --> H : 0 ≤ … + ((2 * ip μ w y fun x => ∑ i ∈ range r, s i * g i x) - ∑ x ∈ range r, s x * s x - ip μ w z fun x => ∑ i ∈ range r, s i * g i x)
  change 0≤_+(2*ip μ w y z-_-ip μ w z z) at H
  --> H : 0 ≤ ∑ i ∈ range n, c i * c i - ip μ w y y + (2 * ip μ w y z - ∑ x ∈ range r, s x * s x - ip μ w z z)
  rw [ilin _ c he h,ilin _ s hg h] at A
  --> A : 2 * ∑ i ∈ range n, c i * ∫ (x : X), e i x * f x ∂μ - 2 * ∑ i ∈ range r, s i * ∫ (x : X), g i x * f x ∂μ - ∫ (x : X), y x * (w x * y x) ∂μ + 2 * ∫ (a : X), y a * (w a * z a) ∂μ - ∫ (x : X), z x * (w x * z x) ∂μ ≤ ∫ (x : X), W x * f x ^ 2 ∂μ
  have := sum_le_sum (s:=range r) fun a _=>two_mul_le_add_sq (s a) (∫ x,g a x*f x ∂μ)
  --> this : ∑ i ∈ range r, 2 * s i * ∫ (x : X), g i x * f x ∂μ ≤ ∑ i ∈ range r, (s i ^ 2 + (∫ (x : X), g i x * f x ∂μ) ^ 2)
  simp only [mul_assoc,←mul_sum,sum_add_distrib] at this
  --> this : 2 * ∑ i ∈ range r, s i * ∫ (x : X), g i x * f x ∂μ ≤ ∑ x ∈ range r, s x ^ 2 + ∑ x ∈ range r, (∫ (x_1 : X), g x x_1 * f x_1 ∂μ) ^ 2
  simp only [ip,←sq,c] at H A
  --> H : 0 ≤ ∑ x ∈ range n, (∫ (x_1 : X), e x x_1 * f x_1 ∂μ) ^ 2 - ∫ (x : X), y x * (w x * y x) ∂μ + (2 * ∫ (x : X), y x * (w x * z x) ∂μ - ∑ x ∈ range r, s x ^ 2 - ∫ (x : X), z x * (w x * z x) ∂μ)
  --> A : 2 * ∑ x ∈ range n, (∫ (x_1 : X), e x x_1 * f x_1 ∂μ) ^ 2 - … - ∫ (x : X), y x * (w x * y x) ∂μ + 2 * ∫ (a : X), y a * (w a * z a) ∂μ - ∫ (x : X), z x * (w x * z x) ∂μ ≤ ∫ (x : X), W x * f x ^ 2 ∂μ
  linarith
end
def ix (x:ℕ→ℝ) (n:ℕ) (t:ℝ) := Nat.findGreatest (fun i=>x i≤ t) n
lemma ix_lt (x n t) : ix x n t< n+1 := Nat.lt_succ_of_le (Nat.findGreatest_le _)
lemma ix_m (x n) : Measurable (ix x n) := measurable_findGreatest fun _ _=>measurableSet_Ici
lemma ix_mem {x:ℕ→ℝ} {n t} (h:t∈Set.Ico (x 0) (x (n+1))) : t∈Set.Ico (x (ix x n t)) (x (ix x n t+1)) := by
  refine ⟨Nat.findGreatest_spec (P:=fun i=>x i≤ t) n.zero_le h.1,?_⟩
  --> ⊢ t < x (ix x n t + 1)
  by_cases e : ix x n t=n
  --> e : ix x n t = n
  · rw [e]; /-> ⊢ t < x (n + 1) -/ exact h.2
  --> e : ¬ix x n t = n
  · exact not_le.1 (Nat.findGreatest_is_greatest (P:=fun i=>x i≤ t) (n:=n) (k:=ix x n t+1) (Nat.lt_succ_self _) (by have := ix_lt x n t; /-> this : ix x n t < n + 1  ⊢ ix x n t + 1 ≤ n -/ omega))
lemma ix_lb (x y n m) (F:ℕ→ℕ→ℝ) : LB fun p:ℝ×ℝ=>F (ix x n p.1) (ix y m p.2) := by
  refine ⟨(measurable_of_countable (Function.uncurry F)).comp ((ix_m x n).prodMap (ix_m y m)),fun _=>⟨∑ p∈range (n+1)×ˢrange (m+1),‖F p.1 p.2‖,fun p _=>?_⟩⟩
  --> x✝¹ : ℝ;  p : ℝ × ℝ;  x✝ : ‖p‖ ≤ x✝¹
  --> ⊢ ‖F (ix x n p.1) (ix y m p.2)‖ ≤ ∑ p ∈ range (n + 1) ×ˢ range (m + 1), ‖F p.1 p.2‖
  exact single_le_sum (f:=fun p:ℕ×ℕ=>‖F p.1 p.2‖) (fun _ _=>norm_nonneg _) (mk_mem_product (mem_range.2 (ix_lt ..)) (mem_range.2 (ix_lt ..)))
lemma ico {a b:ℝ} (h:a≤ b) (f:ℝ→ℝ) : ∫ t,f t ∂iv a b=∫ t in a..b,f t := by rw [intervalIntegral.integral_of_le h,integral_Ico_eq_integral_Ioc]
lemma ix_int {x:ℕ→ℝ} {n} (h:∀i< n+1,x i< x (i+1)) (F:ℕ→ℝ) {f:ℝ→ℝ} (c:Continuous f) : ∫ t,F (ix x n t)*f t ∂iv (x 0) (x (n+1))=∑ i∈range (n+1),F i*∫ t in x i..x (i+1),f t := by
  have m (i j) (a:i≤ j) : j≤ n+1→x i≤ x j := by
    induction j,a using Nat.le_induction with
    --> ⊢ i ≤ n + 1 → x i ≤ x i
    | base => simp
    --> b : j ≤ n + 1 → x i ≤ x j  ⊢ j + 1 ≤ n + 1 → x i ≤ x (j + 1)
    | succ j _ b => exact fun k=>(b (by omega)).trans (h j k).le
  have e (i) (a:i< n+1) : Set.EqOn (fun t=>F (ix x n t)*f t) (fun t=>F i*f t) (Set.Ico (x i) (x (i+1))) := fun t b=>by
    --> i : ℕ;  a : i < n + 1;  t : ℝ;  b : t ∈ Set.Ico (x i) (x (i + 1))
    --> ⊢ (fun t => F (ix x n t) * f t) t = (fun t => F i * f t) t
    have : ix x n t=i := Nat.findGreatest_eq_iff.2 ⟨by omega,fun _=>b.1,fun j u v=>not_le.2 (b.2.trans_le (m _ j u (by omega)))⟩
    simp [this]
  rw [ico (m _ _ (by omega) le_rfl),←intervalIntegral.sum_integral_adjacent_intervals]
  --> ⊢ ∑ k ∈ range (n + 1), ∫ (x_1 : ℝ) in x k..x (k + 1), F (ix x n x_1) * f x_1 = …
  · refine sum_congr rfl fun i a=>?_
    --> i : ℕ;  a : i ∈ range (n + 1)
    --> ⊢ ∫ (x_1 : ℝ) in x i..x (i + 1), F (ix x n x_1) * f x_1 = F i * ∫ (t : ℝ) in x i..x (i + 1), f t
    rw [mem_range] at a
    --> a : i < n + 1
    rw [←ico (h i a).le,←ico (h i a).le,setIntegral_congr_fun measurableSet_Ico (e i a),integral_const_mul]
  --> ⊢ ∀ k < n + 1, IntervalIntegrable (fun t => F (ix x n t) * f t) volume (x k) (x (k + 1))
  · intro i a
    --> i : ℕ;  a : i < n + 1  ⊢ IntervalIntegrable (fun t => F (ix x n t) * f t) volume (x i) (x (i + 1))
    rw [intervalIntegrable_iff_integrableOn_Ico_of_le (h i a).le]
    --> ⊢ IntegrableOn (fun t => F (ix x n t) * f t) (Set.Ico (x i) (x (i + 1))) volume
    exact IntegrableOn.congr_fun ((LB.const _).mul (clb c)).i (e i a).symm measurableSet_Ico
lemma dpar {f g:ℝ→ℝ→ℝ} (h:∀t s,HasDerivAt (f · s) (g t s) t) (a b t:ℝ) (F:LB fun p:ℝ×ℝ=>f p.1 p.2) (G:LB fun p:ℝ×ℝ=>g p.1 p.2) : HasDerivAt (fun t=>∫ s,f t s ∂iv a b) (∫ s,g t s ∂iv a b) t := by
  obtain ⟨C,c⟩ := G.b (max (‖t‖+1) (max |a| |b|))
  --> C : ℝ;  c : ∀ (x : ℝ × ℝ), ‖x‖ ≤ max (‖t‖ + 1) (max |a| |b|) → ‖g x.1 x.2‖ ≤ C
  have i (t) : Integrable (f t) (iv a b) := (F.comp ((LB.const t).pair .id)).i
  exact (hasDerivAt_integral_of_dominated_loc_of_deriv_le (F':=g) (bound:=fun _=>C) (s:=Metric.closedBall 0 (‖t‖+1)) (Metric.closedBall_mem_nhds_of_mem (by simp)) (.of_forall fun t=>(i t).1) (i t) (G.comp ((LB.const t).pair .id)).m.aestronglyMeasurable (ae_restrict_of_forall_mem measurableSet_Ico fun s k x e=>c (x,s) (max_le_max (by simpa using e) (abs_le_max_abs_abs k.1 k.2.le))) (LB.const C).i (.of_forall fun s x _=>h x s)).2
lemma cpar {X:Type} [NormedAddCommGroup X] [ProperSpace X] {f:X→ℝ→ℝ} (a b:ℝ) (h:Continuous fun p:X×ℝ=>f p.1 p.2) : Continuous fun x=>∫ s,f x s ∂iv a b := by
  simp only [iv,←integral_Icc_eq_integral_Ico]; /-> ⊢ Continuous fun x => ∫ (s : ℝ) in Set.Icc a b, f x s -/ exact continuous_parametric_integral_of_continuous h isCompact_Icc
lemma neu {f g:ℝ→ℝ} {a b:ℝ} (l:a< b) (h:∀t,HasDerivAt f (g t) t) (c:Continuous g) (n:ℕ) : (n*π/(b-a))^2*(∫ t,f t^2 ∂iv a b)-∑ j∈range n,((n*π/(b-a))^2-(j*π/(b-a))^2)*(∫ t,cosineMode a b j t*f t ∂iv a b)^2≤∫ t,g t^2 ∂iv a b := by
  obtain rfl : deriv f=g := funext fun t=>(h t).deriv
  --> ⊢ … ≤ ∫ (t : ℝ), deriv f t ^ 2 ∂iv a b
  refine (expands_cosine_interval l (contDiff_one_iff_deriv.2 ⟨fun t=>(h t).differentiableAt,c⟩)).le _ fun m k=>?_
  --> m : ℕ;  k : m ∉ range n  ⊢ (↑n * π / (b - a)) ^ 2 ≤ (↑m * π / (b - a)) ^ 2
  have := sub_pos.2 l
  --> this : 0 < b - a
  have : n≤ m := by simpa using k
  gcongr
def ang (m:ℕ) (θ:ℝ) := if m=0 then (√(2*π))⁻¹ else if m=1 then (√π)⁻¹*cos θ else (√π)⁻¹*sin θ
@[fun_prop] lemma ang_c (m) : Continuous (ang m) := by unfold ang; /-> ⊢ Continuous fun θ => if m = 0 then (√(2 * π))⁻¹ else if m = 1 then (√π)⁻¹ * cos θ else (√π)⁻¹ * sin θ -/ split_ifs <;> fun_prop
@[fun_prop] lemma ang_l (m) : LB (ang m) := clb (ang_c m)
abbrev mA := iv (-π) π
lemma pp : -π<π := by linarith [pi_pos]
lemma ang_n (m) : ∫ θ,ang m θ^2 ∂mA=1 := by
  rw [ico pp.le]; unfold ang; /-> ⊢ ∫ (t : ℝ) in -π..π, (if m = 0 then (√(2 * π))⁻¹ else if m = 1 then (√π)⁻¹ * cos t else (√π)⁻¹ * sin t) ^ 2 = 1 -/ split_ifs <;> simp [mul_pow,sq_sqrt pi_pos.le] <;> field_simp <;> ring
lemma wirt {f g:ℝ→ℝ} (h:∀t,HasDerivAt f (g t) t) (c:Continuous g) (p:f π=f (-π)) : ∑ m∈range 3,(if m=0 then 0 else 1)*(∫ t,ang m t*f t ∂mA)^2+4*((∫ t,f t^2 ∂mA)-∑ m∈range 3,(∫ t,ang m t*f t ∂mA)^2)≤∫ t,g t^2 ∂mA := by
  have cf : Continuous f := continuous_iff_continuousAt.2 fun t=>(h t).continuousAt
  let C := fun (f:ℝ→ℝ) (n:ℤ)=>‖fourierCoeffOn pp (fun t=>(f t:ℂ)) n‖^2
  have P {f:ℝ→ℝ} (c:Continuous f) : HasSum (C f) ((π+π)⁻¹*∫ t,f t^2 ∂mA) := by
    have k : Continuous fun t=>(f t:ℂ) := by fun_prop
    simpa [ico pp.le] using hasSum_sq_fourierCoeffOn pp ((memLp_two_iff_integrable_sq_norm k.aestronglyMeasurable).2 (k.norm.pow 2).integrableOn_Ioc)
  have D (n:ℤ) (a:n≠0) : C g n=n^2*C f n := by
    simp only [C]
    --> ⊢ ‖fourierCoeffOn pp (fun t => ↑(g t)) n‖ ^ 2 = ↑n ^ 2 * ‖fourierCoeffOn pp (fun t => ↑(f t)) n‖ ^ 2
    rw [fourierCoeffOn_of_hasDerivAt pp a (fun t _=>(h t).ofReal_comp) (Continuous.intervalIntegrable (by fun_prop) _ _)]
    --> ⊢ … = ↑n ^ 2 * ‖1 / (-2 * ↑π * Complex.I * ↑n) * ((fourier (-n)) ↑(-π) * (↑(f π) - ↑(f (-π))) - (↑π - ↑(-π)) * fourierCoeffOn pp (fun t => ↑(g t)) n)‖ ^ 2
    simp [p,←two_mul,mul_pow,div_pow]; /-> ⊢ … = ↑n ^ 2 * ((↑n ^ 2)⁻¹ * ((π ^ 2)⁻¹ * (2 ^ 2)⁻¹) * (2 ^ 2 * π ^ 2 * ‖…‖ ^ 2)) -/ field_simp
  have E (n:ℤ) : C f n=((∫ t,cos (n*t)*f t ∂mA)^2+(∫ t,sin (n*t)*f t ∂mA)^2)/(2*π)^2 := by
    have (t:ℝ) : fourier (-n) (t:AddCircle (π- -π)) • (f t:ℂ)=(cos (n*t)*f t:ℝ)+(-(sin (n*t)*f t):ℝ)*Complex.I := by
      rw [fourier_coe_apply,show 2*(π:ℂ)*Complex.I*(-n:ℤ)*t/(π- -π:ℝ)=(-(n*t))*Complex.I by push_cast; rw [sub_neg_eq_add,←two_mul]; field_simp,Complex.exp_mul_I]
      --> ⊢ (Complex.cos (-(↑n * ↑t)) + Complex.sin (-(↑n * ↑t)) * Complex.I) • ↑(f t) = …
      simp; /-> ⊢ (Complex.cos (↑n * ↑t) + -(Complex.sin (↑n * ↑t) * Complex.I)) * ↑(f t) = Complex.cos (↑n * ↑t) * ↑(f t) + -(Complex.sin (↑n * ↑t) * ↑(f t) * Complex.I) -/ ring
    simp only [C,fourierCoeffOn_eq_integral,this]
    --> ⊢ ‖(1 / (π - -π)) • ∫ (x : ℝ) in -π..π, ↑(cos (↑n * x) * f x) + ↑(-(sin (↑n * x) * f x)) * Complex.I‖ ^ 2 = …
    rw [intervalIntegral.integral_add (Continuous.intervalIntegrable (by fun_prop) _ _) (Continuous.intervalIntegrable (by fun_prop) _ _),intervalIntegral.integral_mul_const,intervalIntegral.integral_ofReal,intervalIntegral.integral_ofReal,norm_smul,mul_pow,Complex.sq_norm,Complex.normSq_add_mul_I]
    --> ⊢ ‖1 / (π - -π)‖ ^ 2 * ((∫ (x : ℝ) in -π..π, cos (↑n * x) * f x) ^ 2 + (∫ (x : ℝ) in -π..π, -(sin (↑n * x) * f x)) ^ 2) = …
    simp [ico pp.le]; /-> ⊢ ((π + π) ^ 2)⁻¹ * (… + (∫ (x : ℝ) in -π..π, sin (↑n * x) * f x) ^ 2) = ((∫ (x : ℝ) in -π..π, cos (↑n * x) * f x) ^ 2 + (∫ (x : ℝ) in -π..π, sin (↑n * x) * f x) ^ 2) / (2 * π) ^ 2 -/ ring
  have := sum_le_hasSum {0,1,-1} (fun n a=>by
    --> n : ℤ;  a : n ∉ {0, 1, -1}  ⊢ 0 ≤ C g n - 4 * C f n
    simp at a
    --> a : ¬n = 0 ∧ ¬n = 1 ∧ ¬n = -1
    have : 4≤ n^2 := by rcases (by omega : n≤ -2∨2≤ n) with h|h <;> nlinarith
    rw [D n a.1]; exact sub_nonneg.2 (mul_le_mul_of_nonneg_right (by exact_mod_cast this) (sq_nonneg _))) ((P c).sub ((P cf).mul_left 4))
  --> this : ∑ i ∈ {0, 1, -1}, (C g i - 4 * C f i) ≤ (π + π)⁻¹ * ∫ (t : ℝ), g t ^ 2 ∂mA - 4 * ((π + π)⁻¹ * ∫ (t : ℝ), f t ^ 2 ∂mA)
  rw [sum_insert (by decide),sum_pair (by decide),D 1 (by decide),D (-1) (by decide)] at this
  --> this : C g 0 - 4 * C f 0 + (↑1 ^ 2 * C f 1 - 4 * C f 1 + (↑(-1) ^ 2 * C f (-1) - 4 * C f (-1))) ≤ …
  have z : 0≤C g 0*π^2 := by positivity
  norm_num [E,integral_neg] at this
  --> this : C g 0 - 4 * ((∫ (t : ℝ), f t ∂mA) ^ 2 / (2 * π) ^ 2) + (((∫ (t : ℝ), cos t * f t ∂mA) ^ 2 + (∫ (t : ℝ), sin t * f t ∂mA) ^ 2) / (2 * π) ^ 2 - 4 * (((∫ (t : ℝ), cos t * f t ∂mA) ^ 2 + (∫ (t : ℝ), sin t * f t ∂mA) ^ 2) / (2 * π) ^ 2) + (((∫ (t : ℝ), cos t * f t ∂mA) ^ 2 + (∫ (a : ℝ), sin a * f a ∂mA) ^ 2) / (2 * π) ^ 2 - 4 * (((∫ (t : ℝ), cos t * f t ∂mA) ^ 2 + (∫ (a : ℝ), sin a * f a ∂mA) ^ 2) / (2 * π) ^ 2))) ≤ …
  norm_num [sum_range_succ,ang,mul_assoc,integral_const_mul,mul_pow,sq_sqrt pi_pos.le]
  --> ⊢ π⁻¹ * (∫ (a : ℝ), cos a * f a ∂mA) ^ 2 + π⁻¹ * (∫ (a : ℝ), sin a * f a ∂mA) ^ 2 + 4 * (∫ (t : ℝ), f t ^ 2 ∂mA - (π⁻¹ * (1 / 2 * (∫ (a : ℝ), f a ∂mA) ^ 2) + π⁻¹ * (∫ (a : ℝ), cos a * f a ∂mA) ^ 2 + π⁻¹ * (∫ (a : ℝ), sin a * f a ∂mA) ^ 2)) ≤ ∫ (t : ℝ), g t ^ 2 ∂mA
  rw [←two_mul] at this
  --> this : C g 0 - 4 * ((∫ (t : ℝ), f t ∂mA) ^ 2 / (2 * π) ^ 2) + 2 * (((∫ (t : ℝ), cos t * f t ∂mA) ^ 2 + (∫ (t : ℝ), sin t * f t ∂mA) ^ 2) / (2 * π) ^ 2 - 4 * (((∫ (t : ℝ), cos t * f t ∂mA) ^ 2 + (∫ (t : ℝ), sin t * f t ∂mA) ^ 2) / (2 * π) ^ 2)) ≤ (π + π)⁻¹ * ∫ (t : ℝ), g t ^ 2 ∂mA - 4 * ((π + π)⁻¹ * ∫ (t : ℝ), f t ^ 2 ∂mA)
  field_simp at this ⊢
  --> this : (C g 0 * 2 ^ 2 * π ^ 2 - 4 * (∫ (t : ℝ), f t ∂mA) ^ 2 + 2 * … * (1 - 4)) * (1 + 1) ≤ 2 ^ 2 * π * (∫ (t : ℝ), g t ^ 2 ∂mA - 4 * ∫ (t : ℝ), f t ^ 2 ∂mA)
  --> ⊢ 2 * ((∫ (t : ℝ), cos t * f t ∂mA) ^ 2 + (∫ (t : ℝ), sin t * f t ∂mA) ^ 2) + 4 * (2 * π * ∫ (t : ℝ), f t ^ 2 ∂mA - ((∫ (t : ℝ), f t ∂mA) ^ 2 + 2 * (∫ (t : ℝ), cos t * f t ∂mA) ^ 2 + 2 * (∫ (t : ℝ), sin t * f t ∂mA) ^ 2)) ≤ 2 * π * ∫ (t : ℝ), g t ^ 2 ∂mA
  linarith
lemma bes {μ:Measure ℝ} [Nice μ] {n} {e:ℕ→ℝ→ℝ} {f:ℝ→ℝ} (a:∀i,LB (e i)) (b:LB f) (o:∀i< n,∀j< n,∫ t,e i t*e j t ∂μ=if i=j then 1 else 0) : ∑ i∈range n,(∫ t,e i t*f t ∂μ)^2≤∫ t,f t^2 ∂μ := by
  have m {f:ℝ→ℝ} (h:LB f) : MemLp f 2 μ := (memLp_two_iff_integrable_sq h.m.aestronglyMeasurable).2 (h.pow 2).i
  refine bessel_of_gram_le _ (fun i _=>m (a i)) (fun c=>sum_le_sum fun i h=>?_) (m b)
  --> c : ℕ → ℝ;  i : ℕ;  h : i ∈ range n
  --> ⊢ ∑ j ∈ range n, (c i * ∫ (x : ℝ), e i x * e j x ∂μ) * c j ≤ c i ^ 2
  rw [sum_congr rfl fun j k=>by rw [o i (mem_range.1 h) j (mem_range.1 k)]]
  --> ⊢ ∑ j ∈ range n, (c i * if i = j then 1 else 0) * c j ≤ c i ^ 2
  simp [mem_range.1 h,sq]
lemma besA {f:ℝ→ℝ} (b:LB f) : ∑ i∈range 3,(∫ t,ang i t*f t ∂mA)^2≤∫ t,f t^2 ∂mA := bes ang_l b fun i a j b=>by
  --> ⊢ ∫ (t : ℝ), ang i t * ang j t ∂mA = if i = j then 1 else 0
  split_ifs with h
  --> h : i = j  ⊢ ∫ (t : ℝ), ang i t * ang j t ∂mA = 1
  · simp only [h,←sq,ang_n]
  --> h : ¬i = j  ⊢ ∫ (t : ℝ), ang i t * ang j t ∂mA = 0
  rw [ico pp.le]
  --> ⊢ ∫ (t : ℝ) in -π..π, ang i t * ang j t = 0
  interval_cases i <;> interval_cases j <;> first | omega | simp [ang,mul_mul_mul_comm _ (cos _) _ (sin _),mul_mul_mul_comm _ (sin _) _ (cos _),mul_comm (cos _) (sin _),integral_sin_mul_cos₁]
end
end

-- Module C
def C.Facts : Prop :=
  (((Numerics.«tg» (0 : ℕ)) = (-(12.75 : ℝ))) ∧ (((Numerics.«tg» (2800 : ℕ)) = (0.875 : ℝ)) ∧ (((Numerics.«zg» (0 : ℕ)) = (-(6.5 : ℝ))) ∧ ((Numerics.«zg» (4200 : ℕ)) = (6.5 : ℝ))))) ∧
  (∀ «i» : ℕ, «i» < (2800 : ℕ) → (((Numerics.«tg» «i») < (Numerics.«tg» («i» + (1 : ℕ)))) ∧ … (the rest restates the numerics in Lean)
section
noncomputable section
open QM Numerics Finset Real
def Sc (n:ℕ) (x:Space) := ∑ a∈range 24,cq a*softCoulomb (1/√(wd n+cv a)) ‖x-onz (cp a)‖-1/√(2*π*wd n)
lemma wd_p (n) : 0< wd n := by unfold wd; positivity
@[irreducible] def WS : Finset ℕ := insert 3499 (insert 10000000 (image₂ wi (range 700) (range 1050)))
lemma WS1 : 3499∈WS := by unfold WS; /-> ⊢ 3499 ∈ insert 3499 (insert 10000000 (image₂ wi (range 700) (range 1050))) -/ exact mem_insert_self _ _
lemma WSn : WS.Nonempty := ⟨_,WS1⟩
irreducible_def Vs : Space→ℝ := WS.sup' WSn Sc
@[fun_prop] lemma Vs_s : Slow Vs := Vs_def ▸ sup'_induction _ _ (p:=Slow) (fun _ a _ b=>a.max b) fun n _=>by
  --> ⊢ Slow (Sc n)
  have this (a) := slow_softCoulomb (1/√(wd n+cv a)) (r:=fun x:Space=>‖x-onz (cp a)‖) (by fun_prop)
  --> this : ∀ (a : ℕ), Slow fun x => softCoulomb (1 / √(wd n + cv a)) ‖x - onz (cp a)‖
  unfold Sc; /-> ⊢ Slow fun x => ∑ a ∈ range 24, cq a * softCoulomb (1 / √(wd n + cv a)) ‖x - onz (cp a)‖ - 1 / √(2 * π * wd n) -/ fun_prop
lemma Vs_ge {n} (h:n∈WS) (x) : Sc n x≤Vs x := by rw [Vs_def]; /-> ⊢ Sc n x ≤ WS.sup' WSn Sc x -/ exact le_sup' Sc h x
lemma ons (F:C.Facts) (x:Config 18) (d:∀i j,i≠j→x i≠x j) : ∑ i,Vs (x i)-Jref≤∑ i,∑ j∈Iio i,1/‖x i-x j‖ := by
  have this (i) : ∃n,Vs (x i)=Sc n (x i) := by
    rw [Vs_def,Finset.sup'_apply]; /-> ⊢ ∃ n, (WS.sup' WSn fun a => Sc a (x i)) = Sc n (x i) -/ exact (exists_mem_eq_sup' _ _).imp fun _ h=>h.2
  choose n e using this
  --> n : Fin 18 → ℕ;  e : ∀ (i : Fin 18), Vs (x i) = Sc (n i) (x i)
  refine le_trans (le_of_eq ?_) ((onsager_clouds x (fun i=>wd_p (n i)) (range 24) cq (fun a=>onz (cp a)) fun a h=>(F.2.2.2.1 a (mem_range.1 h)).2).trans (sum_le_sum fun i _=>sum_le_sum fun j h=>softCoulomb_le _ (norm_pos_iff.2 (sub_ne_zero.2 (d i j (mem_Iio.1 h).ne')))))
  --> ⊢ ∑ i, Vs (x i) - Jref = ∑ i, (∑ a ∈ range 24, cq a * softCoulomb (1 / √(wd (n i) + cv a)) ‖x i - onz (cp a)‖ - 1 / √(2 * π * wd (n i))) - (∑ a ∈ range 24, ∑ b ∈ range 24, cq a * softCoulomb (1 / √(cv a + cv b)) ‖onz (cp a) - onz (cp b)‖ * cq b) / 2
  have this (a b) : ‖onz a-onz b‖^2=(a-b)^2 := by rw [dist_onz]; /-> ⊢ rr (onz a) + ((onz a).ofLp 2 - b) ^ 2 = (a - b) ^ 2 -/ simp [rr,onz]
  simp only [e,Sc,Jref,softCoulomb_eq_boys,this]
lemma rr0 (x) : 0≤ rr x := by unfold rr; positivity
lemma nZ0 (a) : 0≤ nZ a := by unfold nZ; positivity
lemma scr_le (F:C.Facts) {n r l h x} (w:n∈WS) (p:0< r) (a:rr x≤ r^2) (b:l≤ x 2) (c:x 2≤ h) : scr n r l h≤Vs x := by
  refine le_trans (sub_le_sub_right (sum_le_sum fun i k=>mul_le_mul_of_nonneg_left ?_ (F.2.2.2.1 i (mem_range.1 k)).1) _) (Vs_ge w x)
  --> i : ℕ;  k : i ∈ range 24
  --> ⊢ sfc (1 / √(wd n + cv i)) √(r ^ 2 + max |l - cp i| |h - cp i| ^ 2) ≤ softCoulomb (1 / √(wd n + cv i)) ‖x - onz (cp i)‖
  rw [sfc,←softCoulomb_eq_erf _ (by positivity)]
  --> ⊢ softCoulomb (1 / √(wd n + cv i)) … ≤ …
  refine mul_le_mul_of_nonneg_left (intervalIntegral.integral_mono (by positivity) (Continuous.intervalIntegrable (by fun_prop) _ _) (Continuous.intervalIntegrable (by fun_prop) _ _) fun t=>exp_le_exp.2 (mul_le_mul_of_nonpos_left ?_ (by nlinarith))) (by positivity)
  --> t : ℝ  ⊢ ‖x - onz (cp i)‖ ^ 2 ≤ √(r ^ 2 + max |l - cp i| |h - cp i| ^ 2) ^ 2
  rw [dist_onz,sq_sqrt (by positivity),←sq_abs (_-_)]
  --> ⊢ rr x + |x.ofLp 2 - cp i| ^ 2 ≤ r ^ 2 + max |l - cp i| |h - cp i| ^ 2
  exact add_le_add a (pow_le_pow_left₀ (abs_nonneg _) (abs_le_max_abs_abs (by linarith) (by linarith)) 2)
lemma nzb (a) : -5≤ nz a∧nz a≤5 := by unfold nz; /-> ⊢ (-5 ≤ if a = 0 then -2.57 else if a = 1 then 0 else if a = 2 then 2.57 else if a = 3 then -4.794 else 4.794) ∧ (if a = 0 then -2.57 else if a = 1 then 0 else if a = 2 then 2.57 else if a = 3 then -4.794 else 4.794) ≤ 5 -/ split_ifs <;> norm_num
lemma att_ge {r l h x} (p:0< r∨6≤ l∨h≤ -6) (a:r^2≤ rr x) (b:l≤ x 2) (c:x 2≤ h) : Vn x≤ att r l h := by
  refine sum_le_sum fun i _=>?_
  --> i : ℕ;  x✝ : i ∈ range 5
  --> ⊢ nZ i * (1 / ‖x - onz (nz i)‖) ≤ nZ i / √(r ^ 2 + max 0 (max (l - nz i) (nz i - h)) ^ 2)
  rw [mul_one_div]
  --> ⊢ nZ i / ‖x - onz (nz i)‖ ≤ nZ i / √(r ^ 2 + max 0 (max (l - nz i) (nz i - h)) ^ 2)
  refine div_le_div_of_nonneg_left (nZ0 i) ?_ (sqrt_le_iff.2 ⟨norm_nonneg _,?_⟩)
  --> ⊢ 0 < √(r ^ 2 + max 0 (max (l - nz i) (nz i - h)) ^ 2)
  · rcases p with p|p
    --> p : 0 < r
    · positivity
    --> p : 6 ≤ l ∨ h ≤ -6
    have : 0< max 0 (max (l-nz i) (nz i-h)) := lt_max_of_lt_right (lt_max_iff.2 (p.imp (fun _=>by linarith [nzb i]) fun _=>by linarith [nzb i]))
    exact sqrt_pos.2 (add_pos_of_nonneg_of_pos (sq_nonneg _) (pow_pos this 2))
  --> ⊢ r ^ 2 + max 0 (max (l - nz i) (nz i - h)) ^ 2 ≤ ‖x - onz (nz i)‖ ^ 2
  rw [dist_onz,←sq_abs (_-_)]
  --> ⊢ r ^ 2 + max 0 (max (l - nz i) (nz i - h)) ^ 2 ≤ rr x + |x.ofLp 2 - nz i| ^ 2
  exact add_le_add a (pow_le_pow_left₀ (le_max_left _ _) (max_le (abs_nonneg _) (max_le (by linarith [le_abs_self (x 2-nz i)]) (by linarith [neg_le_abs (x 2-nz i)]))) 2)
lemma Vs_lo (F:C.Facts) (x) : -0.01≤Vs x := by
  refine le_trans ?_ (Vs_ge (n:=10000000) (by unfold WS; exact mem_insert_of_mem (mem_insert_self _ _)) x)
  --> ⊢ -1e-2 ≤ Sc 10000000 x
  rw [←zero_sub]
  --> ⊢ 0 - 1e-2 ≤ Sc 10000000 x
  exact sub_le_sub (sum_nonneg fun i k=>mul_nonneg (F.2.2.2.1 i (mem_range.1 k)).1 (softCoulomb_nonneg (by positivity) _)) F.2.2.2.2.2.2.2.1
lemma outerV (F:C.Facts) {x} (r:rr x<2.2^2) (z:x 2∉Set.Ico (-6.5:ℝ) 6.5) : mu≤ wl (rr x) (rr x)+Vs x-Vn x := by
  have fl (y:ℝ) (h:0≤ y) : ∃i:ℕ,i≤ y∧y< i+1 := ⟨_,Nat.floor_le h,Nat.lt_floor_add_one y⟩
  have r0 := rr0 x
  --> r0 : 0 ≤ rr x
  obtain ⟨i,a,b⟩ := fl (50*√(rr x)) (by positivity)
  --> i : ℕ;  a : ↑i ≤ 50 * √(rr x);  b : 50 * √(rr x) < ↑i + 1
  have := (sqrt_lt' (by norm_num)).2 r
  --> this : √(rr x) < 2.2
  have il : i<110 := by exact_mod_cast (by linarith : (i:ℝ)<110)
  have a' : ((i:ℝ)/50)^2≤ rr x := (le_sqrt (by positivity) r0).1 (by linarith)
  have b' : rr x≤(((i:ℝ)+1)/50)^2 := (sqrt_le_iff.1 (by linarith)).2
  have w : wli i≤ wl (rr x) (rr x) := by unfold wli wl; /-> ⊢ 0.4995 * (0.84 + 0.24 * (↑i / 50) ^ 2 + 72e-6 * ((↑i / 50) ^ 2) ^ 8 - ((↑i + 1) / 50) ^ 2 * (0.42 + 6e-2 * ((↑i + 1) / 50) ^ 2 + 4e-6 * (((↑i + 1) / 50) ^ 2) ^ 8) ^ 2) ≤ 0.4995 * (0.84 + 0.24 * rr x + 72e-6 * rr x ^ 8 - rr x * (0.42 + 6e-2 * rr x + 4e-6 * rr x ^ 8) ^ 2) -/ gcongr
  by_cases f : |x 2|<106.5
  --> f : |x.ofLp 2| < 106.5
  · rw [abs_lt] at f
    --> f : -106.5 < x.ofLp 2 ∧ x.ofLp 2 < 106.5
    obtain ⟨j,c,d⟩ := fl (20*(x 2+106.5)) (by linarith)
    --> j : ℕ;  c : ↑j ≤ 20 * (x.ofLp 2 + 106.5);  d : 20 * (x.ofLp 2 + 106.5) < ↑j + 1
    have k := (F.2.2.2.2.2.2.1 i il j (by exact_mod_cast (by linarith : (j:ℝ)<4260))).resolve_left fun h=>by
      --> h : 2000 ≤ j ∧ j < 2260  ⊢ False
      have : (2000:ℝ)≤ j := by exact_mod_cast h.1
      have : (j:ℝ)+1≤2260 := by exact_mod_cast h.2
      exact z ⟨by linarith,by linarith⟩
    --> k : mu ≤ wli i + scr 3499 ((↑i + 1) / 50) (↑j / 20 - 106.5) ((↑j + 1) / 20 - 106.5) - att (↑i / 50) (↑j / 20 - 106.5) ((↑j + 1) / 20 - 106.5)
    refine k.trans (sub_le_sub (add_le_add w (scr_le F WS1 (by positivity) b' (by linarith) (by linarith))) (att_ge (.inr ?_) a' (by linarith) (by linarith)))
    --> ⊢ 6 ≤ ↑j / 20 - 106.5 ∨ (↑j + 1) / 20 - 106.5 ≤ -6
    by_contra! h; /-> h : ↑j / 20 - 106.5 < 6 ∧ -6 < (↑j + 1) / 20 - 106.5  ⊢ False -/ exact z ⟨by linarith,by linarith⟩
  --> f : ¬|x.ofLp 2| < 106.5
  · have : Vn x≤∑ a∈range 5,nZ a*(1/100) := sum_le_sum fun a _=>mul_le_mul_of_nonneg_left (one_div_le_one_div_of_le (by norm_num) (by
      --> a : ℕ;  x✝ : a ∈ range 5  ⊢ 100 ≤ ‖x - onz (nz a)‖
      have := abs_le.1 (show |x 2-nz a|≤‖x-onz (nz a)‖ from PiLp.norm_apply_le (x-onz (nz a)) 2)
      --> this : -‖x - onz (nz a)‖ ≤ x.ofLp 2 - nz a ∧ x.ofLp 2 - nz a ≤ ‖x - onz (nz a)‖
      by_contra! h; exact f (abs_lt.2 ⟨by linarith [nzb a],by linarith [nzb a]⟩))) (nZ0 a)
    norm_num [sum_range_succ,nZ] at this
    --> this : Vn x ≤ 9 / 50
    linarith [Vs_lo F x,F.2.2.2.2.2.1 i il]
def iT := ix tg 2799
def iZ := ix zg 4199
abbrev sT := Set.Ico (-12.75:ℝ) 0.875
abbrev sZ := Set.Ico (-6.5:ℝ) 6.5
lemma innerV (F:C.Facts) {x t} (r:rr x<2.2^2) (z:x 2∈sZ) (h:t∈sT) (e:rr x=exp t^2) : UU (iT t) (iZ (x 2))≤ rr x*(Vs x-Vn x-mu)-0.00001 := by
  obtain ⟨e1,e2,e3,e4⟩ := F.1
  --> e1 : tg 0 = -12.75;  e2 : tg 2800 = 0.875;  e3 : zg 0 = -6.5;  e4 : zg 4200 = 6.5
  have a : tg (iT t)≤ t∧t< tg (iT t+1) := ix_mem (by rwa [e1,e2])
  have b : zg (iZ (x 2))≤ x 2∧x 2< zg (iZ (x 2)+1) := ix_mem (by rwa [e3,e4])
  have il : iT t<2800 := ix_lt ..
  have jl : iZ (x 2)<4200 := ix_lt ..
  generalize iT t=i at *; generalize iZ (x 2)=j at *
  --> i : ℕ;  a : tg i ≤ t ∧ t < tg (i + 1);  il : i < 2800;  j : ℕ
  --> b : zg j ≤ x.ofLp 2 ∧ x.ofLp 2 < zg (j + 1);  jl : j < 4200
  --> ⊢ UU i j ≤ rr x * (Vs x - Vn x - mu) - 1e-5
  have l : rg i^2≤ rr x := by rw [e,rg]; gcongr; /-> ⊢ tg i ≤ t -/ exact a.1
  have u : rr x≤ rg (i+1)^2 := by rw [e,rg]; gcongr; /-> ⊢ t ≤ tg (i + 1) -/ exact a.2.le
  have J := F.2.2.1 j jl
  --> J : zg j < zg (j + 1) ∧ zg (j + 1) ≤ zg (4 * (j / 4) + 4) ∧ zg (4 * (j / 4)) ≤ zg j
  have s : scT (i/4) (j/4)≤Vs x := scr_le F (by unfold WS; exact mem_insert_of_mem (mem_insert_of_mem (mem_image₂_of_mem (mem_range.2 (by omega)) (mem_range.2 (by omega))))) (exp_pos _) (u.trans (by unfold rg; gcongr; exact (F.2.1 i il).2)) (by linarith) (by linarith)
  have v := att_ge (r:=rg i) (.inl (exp_pos _)) l b.1 b.2.le
  --> v : Vn x ≤ att (rg i) (zg j) (zg (j + 1))
  simp only [UU]; rw [if_neg (by intro; /-> a✝ : 2.2 < rg i  ⊢ False -/ nlinarith)]
  --> ⊢ min (rg i ^ 2 * (scT (i / 4) (j / 4) - att (rg i) (zg j) (zg (j + 1)) - mu)) (rg (i + 1) ^ 2 * (scT (i / 4) (j / 4) - att (rg i) (zg j) (zg (j + 1)) - mu)) - 1e-5 ≤ rr x * (Vs x - Vn x - mu) - 1e-5
  refine sub_le_sub_right (le_trans ?_ (mul_le_mul_of_nonneg_left (sub_le_sub_right (sub_le_sub s v) _) (rr0 x))) _
  --> ⊢ … ≤ rr x * (scT (i / 4) (j / 4) - att (rg i) (zg j) (zg (j + 1)) - mu)
  rcases le_total 0 (scT (i/4) (j/4)-att (rg i) (zg j) (zg (j+1))-mu) with p|p
  --> p : 0 ≤ scT (i / 4) (j / 4) - att (rg i) (zg j) (zg (j + 1)) - mu
  · exact min_le_of_left_le (mul_le_mul_of_nonneg_right l p)
  --> p : scT (i / 4) (j / 4) - att (rg i) (zg j) (zg (j + 1)) - mu ≤ 0
  · exact min_le_of_right_le (mul_le_mul_of_nonpos_right u p)
lemma bart {u:Space→ℝ} (T:Test u) {c f g:ℝ→ℝ} (c0:∀z,0≤ c z) (d:∀s,0≤ s→HasDerivAt f (g s) s) (C:Slow fun x:Space=>c (x 2)) (F:Slow fun x=>f (rr x)) (G:Slow fun x=>g (rr x)) : ∫ x,c (x 2)*(2*f (rr x)+2*rr x*g (rr x)-rr x*f (rr x)^2)*u x^2≤∫ x,c (x 2)*gradSq u x := by
  have X (k) : Slow fun x:Space=>x k := by fun_prop
  have R := rr_t.slow
  --> R : Slow rr
  have two : Slow fun _:Space=>(2:ℝ) := by fun_prop
  --> two : Slow fun x => 2
  have W (k:Fin 3) (h:k≠2) : WeakDeriv (unit k) (fun x=>c (x 2)*(x k*f (rr x))) fun x=>c (x 2)*(f (rr x)+x k*(g (rr x)*(2*x k))) := by
    refine .of_lines (C.mul ((X k).mul F)).weight (C.mul (F.add ((X k).mul (G.mul (two.mul (X k)))))).weight (.of_forall fun x=>?_)
    --> x : Space
    --> ⊢ (Continuous fun t => c ((x + t • unit k).ofLp 2) * ((x + t • unit k).ofLp k * f (rr (x + t • unit k)))) ∧ {t | ¬HasDerivAt (fun t => c ((x + t • unit k).ofLp 2) * ((x + t • unit k).ofLp k * f (rr (x + t • unit k)))) (c ((x + t • unit k).ofLp 2) * (f (rr (x + t • unit k)) + (x + t • unit k).ofLp k * (g (rr (x + t • unit k)) * (2 * (x + t • unit k).ofLp k)))) t}.Countable
    have e (t:ℝ) : rr (x+t • unit k)=rr x-x k^2+(x k+t)^2 := by fin_cases k <;> first | exact absurd rfl h | (simp [rr,unit] <;> ring)
    have e2 (t:ℝ) : (x+t • unit k) 2=x 2 := by simp [unit,h.symm]
    have ek (t:ℝ) : (x+t • unit k) k=x k+t := by simp [unit]
    have l (t:ℝ) := (hasDerivAt_id' t).const_add (x k)
    --> l : ∀ (t : ℝ), HasDerivAt (fun x_1 => x.ofLp k + x_1) 1 t
    have r (t:ℝ) : HasDerivAt (fun t:ℝ=>rr (x+t • unit k)) (2*(x k+t)) t := by simp only [e]; /-> ⊢ HasDerivAt (fun t => rr x - x.ofLp k ^ 2 + (x.ofLp k + t) ^ 2) (2 * (x.ofLp k + t)) t -/ exact (((l t).pow 2).const_add _).congr_deriv (by simp)
    have D (t:ℝ) := ((l t).fun_mul ((d _ (rr0 _)).comp t (r t))).const_mul (c (x 2))
    --> D : ∀ (t : ℝ), HasDerivAt (fun y => c (x.ofLp 2) * ((x.ofLp k + y) * (f ∘ fun t => rr (x + t • unit k)) y)) (c (x.ofLp 2) * (1 * (f ∘ fun t => rr (x + t • unit k)) t + (x.ofLp k + t) * (g (rr (x + t • unit k)) * (2 * (x.ofLp k + t))))) t
    simp only [Function.comp_apply,one_mul] at D
    --> D : ∀ (t : ℝ), HasDerivAt (fun y => c (x.ofLp 2) * ((x.ofLp k + y) * f (rr (x + y • unit k)))) (c (x.ofLp 2) * (f (rr (x + t • unit k)) + …)) t
    simp only [e2,ek]
    --> ⊢ (Continuous fun t => c (x.ofLp 2) * ((x.ofLp k + t) * f (rr (x + t • unit k)))) ∧ {t | ¬HasDerivAt (fun t => c (x.ofLp 2) * ((x.ofLp k + t) * f (rr (x + t • unit k)))) (c (x.ofLp 2) * (f (rr (x + t • unit k)) + (x.ofLp k + t) * (g (rr (x + t • unit k)) * (2 * (x.ofLp k + t))))) t}.Countable
    exact ⟨continuous_iff_continuousAt.2 fun t=>(D t).continuousAt,by simp [D]⟩
  refine (barta (ι:=Fin 2) (w:=fun _ x=>c (x 2)) T (fun k=>W k.castSucc (by revert k; decide)) (fun _=>C.weight) (C.mul (((two.mul F).add ((two.mul R).mul G)).sub (R.mul (F.pow 2)))).weight (.of_forall fun x=>⟨fun k=>⟨c0 _,fun h=>by simp [h]⟩,?_⟩)).trans (integral_mono_of_nonneg (.of_forall fun x=>sum_nonneg fun _ _=>mul_nonneg (c0 _) (sq_nonneg _)) (C.weight.mul_rapid (by fun_prop)).integrable (.of_forall fun x=>?_))
  --> x : Space
  --> ⊢ … ≤ ∑ k, (c (x.ofLp 2) * (f (rr x) + x.ofLp k.castSucc * (g (rr x) * (2 * x.ofLp k.castSucc))) - (c (x.ofLp 2) * (x.ofLp k.castSucc * f (rr x))) ^ 2 / c (x.ofLp 2))
  · by_cases h : c (x 2)=0
    --> h : c (x.ofLp 2) = 0
    · simp [h]
    --> h : ¬c (x.ofLp 2) = 0
    apply le_of_eq; simp [rr]; field_simp; ring
  --> x : Space
  --> ⊢ (fun x => ∑ k, c (x.ofLp 2) * pd (unit k.castSucc) u x ^ 2) x ≤ (fun x => c (x.ofLp 2) * gradSq u x) x
  · simp [gradSq,Fin.sum_univ_three,mul_add]; /-> ⊢ 0 ≤ c (x.ofLp 2) * pd (unit 2) u x ^ 2 -/ exact mul_nonneg (c0 _) (sq_nonneg _)
def cz (z:ℝ) : ℝ := if z∈sZ then 1 else 0
@[fun_prop] lemma cz_s : Slow fun x:Space=>cz (x 2) := slowB ((Measurable.ite measurableSet_Ico measurable_const measurable_const : Measurable cz).comp (by fun_prop)) 1 fun x=>by unfold cz; /-> ⊢ |if x.ofLp 2 ∈ sZ then 1 else 0| ≤ 1 -/ split_ifs <;> simp
def qi (x:Space) := (rr x+1e-11)⁻¹
@[fun_prop] lemma qi_s : Slow qi := slowB (by unfold qi; fun_prop) (1e-11)⁻¹ fun x=>by
  --> ⊢ |qi x| ≤ 1e-11⁻¹
  have := rr0 x
  --> this : 0 ≤ rr x
  rw [qi,abs_of_pos (by positivity)]; gcongr; /-> ⊢ 1e-11 ≤ rr x + 1e-11 -/ linarith
def Hd (x:Space) := ∑ a∈range 5,1/‖x-onz (nz a)‖^2
def Bq (x:Space) := (1e-15-1e-5*rr x)*qi x^2
noncomputable def edn (u:Space→ℝ) (x:Space) := 0.4995*(cz (x 2)*gradSq u x)+cz (x 2)*Bq x*u x^2+(1-cz (x 2))*wl (rr x) (rr x)*u x^2+1.25e-5*(Hd x*u x^2)+(Vs x-Vn x)*u x^2-mu*u x^2
@[fun_prop] lemma Hd_w : Weight Hd := by unfold Hd; /-> ⊢ Weight fun x => ∑ a ∈ range 5, 1 / ‖x - onz (nz a)‖ ^ 2 -/ fun_prop
@[fun_prop] lemma rr_s : Slow rr := rr_t.slow
@[fun_prop] lemma Bq_s : Slow Bq := by unfold Bq; /-> ⊢ Slow fun x => (1e-15 - 1e-5 * rr x) * qi x ^ 2 -/ fun_prop
@[fun_prop] lemma wl_s {f g:Space→ℝ} (a:Slow f) (b:Slow g) : Slow fun x=>wl (f x) (g x) := by unfold wl; /-> ⊢ Slow fun x => 0.4995 * (0.84 + 0.24 * f x + 72e-6 * f x ^ 8 - g x * (0.42 + 6e-2 * g x + 4e-6 * g x ^ 8) ^ 2) -/ fun_prop
lemma dens_i {u} (T:Test u) : Integrable (edn u) := by unfold edn; /-> ⊢ Integrable (fun x => 0.4995 * (cz (x.ofLp 2) * gradSq u x) + cz (x.ofLp 2) * Bq x * u x ^ 2 + (1 - cz (x.ofLp 2)) * wl (rr x) (rr x) * u x ^ 2 + 125e-7 * (Hd x * u x ^ 2) + (Vs x - Vn x) * u x ^ 2 - mu * u x ^ 2) volume -/ fun_prop
lemma dens_le {u} (T:Test u) : (∫ x,edn u x)+mu*∫ x,u x^2≤ form₁ (fun x=>Vs x-Vn x) u u := by
  have a := bart T (c:=fun z=>2.5e-4*cz z) (f:=fun s=>0.2*(s+1e-11)⁻¹) (g:=fun s=> -0.2*(s+1e-11)⁻¹^2) (fun z=>by unfold cz; positivity) (fun s h=>((((hasDerivAt_id' s).add_const (1e-11)).inv (by positivity)).const_mul 0.2).congr_deriv (by field_simp)) (by fun_prop) (by change Slow fun x=>0.2*qi x; fun_prop) (by change Slow fun x=> -0.2*qi x^2; fun_prop)
  --> a : ∫ (x : Space), 25e-5 * cz (x.ofLp 2) * (2 * (0.2 * (rr x + 1e-11)⁻¹) + 2 * rr x * (-0.2 * (rr x + 1e-11)⁻¹ ^ 2) - rr x * (0.2 * (rr x + 1e-11)⁻¹) ^ 2) * u x ^ 2 ≤ ∫ (x : Space), 25e-5 * cz (x.ofLp 2) * gradSq u x
  have b := bart T (c:=fun z=>0.4995*(1-cz z)) (f:=fun s=>0.42+0.06*s+4e-6*s^8) (g:=fun s=>0.06+32e-6*s^7) (fun z=>by unfold cz; split_ifs <;> norm_num) (fun s _=>((((hasDerivAt_id' s).const_mul 0.06).const_add 0.42).add ((hasDerivAt_pow 8 s).const_mul 4e-6)).congr_deriv (by norm_num; ring)) (by fun_prop) (by fun_prop) (by fun_prop)
  --> b : ∫ (x : Space), 0.4995 * (1 - cz (x.ofLp 2)) * (2 * (0.42 + 6e-2 * rr x + 4e-6 * rr x ^ 8) + 2 * rr x * (6e-2 + 32e-6 * rr x ^ 7) - rr x * (0.42 + 6e-2 * rr x + 4e-6 * rr x ^ 8) ^ 2) * u x ^ 2 ≤ ∫ (x : Space), 0.4995 * (1 - cz (x.ofLp 2)) * gradSq u x
  have a' : ∫ x,cz (x 2)*Bq x*u x^2≤∫ x,2.5e-4*(cz (x 2)*gradSq u x) := by
    refine le_trans (le_of_eq ?_) (a.trans (by simp only [mul_assoc,le_refl]))
    --> ⊢ … = ∫ (x : Space), 25e-5 * cz (x.ofLp 2) * (2 * (0.2 * (rr x + 1e-11)⁻¹) + 2 * rr x * (-0.2 * (rr x + 1e-11)⁻¹ ^ 2) - rr x * (0.2 * (rr x + 1e-11)⁻¹) ^ 2) * u x ^ 2
    congr 1; ext x; have := rr0 x; unfold Bq qi; norm_num only; field_simp; /-> x : Space;  this : 0 ≤ rr x  ⊢ cz (x.ofLp 2) * (100000 - 1000000000000000 * rr x) * 100000000000 * u x ^ 2 * 4000 * 5 ^ 2 = cz (x.ofLp 2) * 1000000000000000 * 100000 * u x ^ 2 * (2 * 5 * (rr x * 100000000000 + 1 + -(rr x * 100000000000)) - rr x * 100000000000) -/ ring
  have b' : ∫ x,(1-cz (x 2))*wl (rr x) (rr x)*u x^2≤∫ x,0.4995*(gradSq u x-cz (x 2)*gradSq u x) := by
    refine le_trans (le_of_eq ?_) (b.trans (le_of_eq ?_)) <;> congr 1 <;> ext x <;> (try unfold wl) <;> ring
  have c : ∫ x,Hd x*u x^2≤∑ _a∈range 5,4*∫ x,gradSq u x := by
    simp (disch:=fun_prop) only [Hd,sum_mul,integral_finsetSum]
    --> ⊢ ∑ i ∈ range 5, ∫ (a : Space), 1 / ‖a - onz (nz i)‖ ^ 2 * u a ^ 2 ≤ …
    exact sum_le_sum fun a _=>hardy T _
  rw [form₁_self (by fun_prop) T.trial]
  --> ⊢ … ≤ (∫ (x : Space), gradSq u x) / 2 + ∫ (x : Space), (Vs x - Vn x) * u x ^ 2
  simp (disch:=fun_prop) only [edn,integral_add,integral_sub,integral_const_mul] at a' b' ⊢
  --> a' : ∫ (x : Space), cz (x.ofLp 2) * Bq x * u x ^ 2 ≤ 25e-5 * ∫ (a : Space), cz (a.ofLp 2) * gradSq u a
  --> b' : … ≤ 0.4995 * ((∫ (a : Space), gradSq u a) - ∫ (a : Space), cz (a.ofLp 2) * gradSq u a)
  --> ⊢ ((((((0.4995 * ∫ (a : Space), cz (a.ofLp 2) * gradSq u a) + ∫ (a : Space), cz (a.ofLp 2) * Bq a * u a ^ 2) + ∫ (a : Space), (1 - cz (a.ofLp 2)) * wl (rr a) (rr a) * u a ^ 2) + 125e-7 * ∫ (a : Space), Hd a * u a ^ 2) + ∫ (a : Space), (Vs a - Vn a) * u a ^ 2) - mu * ∫ (a : Space), u a ^ 2) + mu * ∫ (a : Space), u a ^ 2 ≤ (∫ (x : Space), gradSq u x) / 2 + ∫ (a : Space), (Vs a - Vn a) * u a ^ 2
  simp only [sum_const,card_range,nsmul_eq_mul,Nat.cast_ofNat] at c; /-> c : ∫ (x : Space), Hd x * u x ^ 2 ≤ 5 * (4 * ∫ (x : Space), gradSq u x) -/ linarith only [a',b',c,show (∫ x,cz (x 2)*gradSq u x)≤∫ x,gradSq u x from integral_mono (by fun_prop) (by fun_prop) fun x=>by unfold cz; /-> x : Space  ⊢ (if x.ofLp 2 ∈ sZ then 1 else 0) * gradSq u x ≤ gradSq u x -/ split_ifs <;> simp [show 0≤ gradSq u x by unfold gradSq; positivity]]
def Bx : Set Space := {x|rr x∈Set.Ico (exp (-12.75)^2) (exp 0.875^2)∧x 2∈sZ}
lemma Bx_m : MeasurableSet Bx := (rr_m measurableSet_Ico).inter ((by fun_prop : Measurable fun x:Space=>x 2) measurableSet_Ico)
lemma gs0 (u x) : 0≤ gradSq u x := by unfold gradSq; positivity
lemma dens_out (F:C.Facts) {u:Space→ℝ} {x} (w:u x≠0→ rr x<2.2^2) (h:x∉Bx) : 0≤ edn u x := by
  have g := gs0 u x
  --> g : 0 ≤ gradSq u x
  by_cases e : u x=0
  --> e : u x = 0
  · have : 0≤ cz (x 2) := by unfold cz; /-> ⊢ 0 ≤ if x.ofLp 2 ∈ sZ then 1 else 0 -/ positivity
    simp [edn,e]; /-> ⊢ 0 ≤ 0.4995 * (cz (x.ofLp 2) * gradSq u x) -/ positivity
  --> e : ¬u x = 0
  have w := w e
  --> w : rr x < 2.2 ^ 2
  unfold edn cz; split_ifs with z
  --> z : x.ofLp 2 ∈ sZ
  --> ⊢ 0 ≤ 0.4995 * (1 * gradSq u x) + 1 * Bq x * u x ^ 2 + (1 - 1) * wl (rr x) (rr x) * u x ^ 2 + 125e-7 * (Hd x * u x ^ 2) + (Vs x - Vn x) * u x ^ 2 - mu * u x ^ 2
  · obtain ⟨a,b⟩ := F.2.2.2.2.1
    --> a : rexp (-12.75) ^ 2 ≤ 1e-11;  b : 2.2 ≤ rexp 0.875
    have r : rr x≤1e-11 := by by_contra! r; /-> r : 1e-11 < rr x  ⊢ False -/ exact h ⟨⟨by linarith,by nlinarith⟩,z⟩
    have r0 := rr0 x
    --> r0 : 0 ≤ rr x
    have B : 2000000≤Bq x := by rw [Bq,qi,inv_pow,le_mul_inv_iff₀ (by positivity)]; /-> ⊢ 2000000 * (rr x + 1e-11) ^ 2 ≤ 1e-15 - 1e-5 * rr x -/ nlinarith
    have H : Vn x≤1.25e-5*Hd x+∑ a∈range 5,20000*nZ a^2 := by
      rw [Hd,mul_sum,←sum_add_distrib]; refine sum_le_sum fun a _=>?_
      --> a : ℕ;  x✝ : a ∈ range 5
      --> ⊢ nZ a * (1 / ‖x - onz (nz a)‖) ≤ 125e-7 * (1 / ‖x - onz (nz a)‖ ^ 2) + 20000 * nZ a ^ 2
      rw [←one_div_pow]; /-> ⊢ nZ a * (1 / ‖x - onz (nz a)‖) ≤ 125e-7 * (1 / ‖x - onz (nz a)‖) ^ 2 + 20000 * nZ a ^ 2 -/ nlinarith only [sq_nonneg (1/‖x-onz (nz a)‖-40000*nZ a)]
    have m := F.2.2.2.2.2.1 0 (by norm_num)
    --> m : mu + 0.2 ≤ wli 0
    norm_num [sum_range_succ,nZ,wli,wl] at H m
    have : 0≤Bq x+1.25e-5*Hd x+Vs x-Vn x-mu := by linarith [Vs_lo F x]
    linarith [mul_nonneg this (sq_nonneg (u x))]
  --> z : x.ofLp 2 ∉ sZ
  --> ⊢ 0 ≤ 0.4995 * (0 * gradSq u x) + 0 * Bq x * u x ^ 2 + (1 - 0) * wl (rr x) (rr x) * u x ^ 2 + 125e-7 * (Hd x * u x ^ 2) + (Vs x - Vn x) * u x ^ 2 - mu * u x ^ 2
  · linarith [mul_le_mul_of_nonneg_right (outerV F w z) (sq_nonneg (u x)),show 0≤Hd x*u x^2 by unfold Hd; /-> ⊢ 0 ≤ (∑ a ∈ range 5, 1 / ‖x - onz (nz a)‖ ^ 2) * u x ^ 2 -/ positivity]
lemma dens_in (F:C.Facts) {u:Space→ℝ} {x t} (w:u x≠0→ rr x<2.2^2) (z:x 2∈sZ) (h:t∈sT) (e:rr x=exp t^2) : 0.4995*(rr x*gradSq u x)+UU (iT t) (iZ (x 2))*u x^2≤ rr x*edn u x := by
  simp only [edn,cz,if_pos z]
  --> ⊢ … ≤ rr x * (0.4995 * (1 * gradSq u x) + 1 * Bq x * u x ^ 2 + (1 - 1) * wl (rr x) (rr x) * u x ^ 2 + 125e-7 * (Hd x * u x ^ 2) + (Vs x - Vn x) * u x ^ 2 - mu * u x ^ 2)
  by_cases k : u x=0
  --> k : u x = 0
  · rw [k]; /-> ⊢ 0.4995 * (rr x * gradSq u x) + UU (iT t) (iZ (x.ofLp 2)) * 0 ^ 2 ≤ rr x * (0.4995 * (1 * gradSq u x) + 1 * Bq x * 0 ^ 2 + (1 - 1) * wl (rr x) (rr x) * 0 ^ 2 + 125e-7 * (Hd x * 0 ^ 2) + (Vs x - Vn x) * 0 ^ 2 - mu * 0 ^ 2) -/ linarith
  --> k : ¬u x = 0
  have r0 := rr0 x
  --> r0 : 0 ≤ rr x
  have B : -1e-5≤ rr x*Bq x := by rw [Bq,qi,inv_pow,←mul_assoc,le_mul_inv_iff₀ (by positivity)]; /-> ⊢ -1e-5 * (rr x + 1e-11) ^ 2 ≤ rr x * (1e-15 - 1e-5 * rr x) -/ nlinarith
  have H : 0≤ 1.25e-5*rr x*Hd x := by unfold Hd; /-> ⊢ 0 ≤ 125e-7 * rr x * ∑ a ∈ range 5, 1 / ‖x - onz (nz a)‖ ^ 2 -/ positivity
  linarith [mul_le_mul_of_nonneg_right (add_le_add (add_le_add B H) (innerV F (w k) z h e)) (sq_nonneg (u x))]
abbrev mT := iv (-12.75) 0.875
abbrev mZ := iv (-6.5) 6.5
abbrev m2 := mT.prod mZ
lemma box_int {f:Space→ℝ} (h:Integrable (Bx.indicator f)) : ∫ x in Bx,f x=∫ z,(∫ p in Set.Ico (exp (-12.75)) (exp 0.875)×ˢSet.Ioo (-π) π,p.1*f (cyl p.1 z p.2)) ∂mZ := by
  rw [←integral_indicator Bx_m,int_cyl h,←integral_indicator measurableSet_Ico]
  --> ⊢ ∫ (z : ℝ), ∫ (p : ℝ × ℝ) in Set.Ioi 0 ×ˢ Set.Ioo (-π) π, p.1 * Bx.indicator f (cyl p.1 z p.2) = ∫ (x : ℝ), (Set.Ico (-6.5) 6.5).indicator (fun z => …) x
  congr 1; ext z
  --> z : ℝ  ⊢ … = (Set.Ico (-6.5) 6.5).indicator … z
  by_cases c : z∈sZ
  --> c : z ∈ sZ
  · rw [Set.indicator_of_mem c,←integral_indicator (measurableSet_Ioi.prod measurableSet_Ioo),←integral_indicator (measurableSet_Ico.prod measurableSet_Ioo)]
    --> ⊢ ∫ (x : ℝ × ℝ), (Set.Ioi 0 ×ˢ Set.Ioo (-π) π).indicator (fun p => …) x ∂volume = ∫ (x : ℝ × ℝ), (… ×ˢ Set.Ioo (-π) π).indicator (fun p => p.1 * f (cyl p.1 z p.2)) x ∂volume
    congr 1; ext p
    --> p : ℝ × ℝ  ⊢ … … p = … (fun p => p.1 * f (cyl p.1 z p.2)) p
    by_cases r : 0< p.1
    --> r : 0 < p.1
    · simp only [Set.indicator,Bx,Set.mem_setOf_eq,rr_cyl,cyl2,c,Set.mem_prod,Set.mem_Ioi,r,true_and,and_true]
      --> ⊢ (if p.2 ∈ Set.Ioo (-π) π then p.1 * if p.1 ^ 2 ∈ Set.Ico (rexp (-12.75) ^ 2) (rexp 0.875 ^ 2) then f (cyl p.1 z p.2) else 0 else 0) = if p.1 ∈ … ∧ p.2 ∈ Set.Ioo (-π) π then p.1 * f (cyl p.1 z p.2) else 0
      simp only [Set.mem_Ico,sq_le_sq₀ (exp_pos _).le r.le,sq_lt_sq₀ r.le (exp_pos _).le]
      --> ⊢ (if p.2 ∈ Set.Ioo (-π) π then p.1 * if rexp (-12.75) ≤ p.1 ∧ p.1 < rexp 0.875 then f (cyl p.1 z p.2) else 0 else 0) = if (rexp (-12.75) ≤ p.1 ∧ p.1 < rexp 0.875) ∧ p.2 ∈ Set.Ioo (-π) π then p.1 * f (cyl p.1 z p.2) else 0
      split_ifs <;> first | rfl | (exfalso; tauto) | simp
    --> r : ¬0 < p.1
    · rw [Set.indicator_of_notMem (fun h=>r h.1),Set.indicator_of_notMem (fun h=>r ((exp_pos _).trans_le h.1.1))]
  --> c : z ∉ sZ
  · have this (r θ) : cyl r z θ∉Bx := fun h=>c (by simpa only [cyl2] using h.2)
    rw [Set.indicator_of_notMem c]; /-> ⊢ ∫ (p : ℝ × ℝ) in Set.Ioi 0 ×ˢ Set.Ioo (-π) π, p.1 * Bx.indicator f (cyl p.1 z p.2) = 0 -/ simp [this]
lemma box_eq {f:Space→ℝ} (h:Integrable (Bx.indicator f)) (l:LB f) : ∫ x in Bx,f x=∫ p,(∫ θ,exp p.1^2*f (cyl (exp p.1) p.2 θ) ∂mA) ∂m2 := by
  have k : LB fun p:(ℝ×ℝ)×ℝ=>f (cyl (exp p.1.1) p.1.2 p.2) := l.comp (clb (by unfold cyl; /-> ⊢ Continuous fun p => (rexp p.1.1 * cos p.2) • unit 0 + (rexp p.1.1 * sin p.2) • unit 1 + p.1.2 • unit 2 -/ fun_prop))
  rw [box_int h,integral_prod_symm _ (LB.i (μ:=m2) (LB.par (f:=fun (p:ℝ×ℝ) θ=>exp p.1^2*f (cyl (exp p.1) p.2 θ)) (LB.mul (by fun_prop) k) _ _))]
  --> ⊢ ∫ (z : ℝ), ∫ (p : ℝ × ℝ) in Set.Ico (rexp (-12.75)) (rexp 0.875) ×ˢ Set.Ioo (-π) π, p.1 * f (cyl p.1 z p.2) ∂mZ = ∫ (y : ℝ), ∫ (x : ℝ), ∫ (t : ℝ) in Set.Ico (-π) π, rexp (x, y).1 ^ 2 * f (cyl (rexp (x, y).1) (x, y).2 t) ∂mT ∂mZ
  congr 1; ext z
  --> z : ℝ
  --> ⊢ … = ∫ (x : ℝ), ∫ (t : ℝ) in Set.Ico (-π) π, rexp (x, z).1 ^ 2 * f (cyl (rexp (x, z).1) (x, z).2 t) ∂mT
  have k : LB fun p:ℝ×ℝ=>p.1*f (cyl p.1 z p.2) := LB.mul (by fun_prop) (l.comp (clb (by unfold cyl; /-> ⊢ Continuous fun p => (p.1 * cos p.2) • unit 0 + (p.1 * sin p.2) • unit 1 + z • unit 2 -/ fun_prop)))
  rw [Measure.volume_eq_prod,←Measure.prod_restrict,Measure.restrict_congr_set Ioo_ae_eq_Ico,integral_prod _ k.i,←image_exp_Ico,integral_image_eq_integral_abs_deriv_smul measurableSet_Ico (fun t _=>(hasDerivAt_exp t).hasDerivWithinAt) exp_injective.injOn]
  --> ⊢ ∫ (x : ℝ) in Set.Ico (-12.75) 0.875, |rexp x| • ∫ (y : ℝ) in Set.Ico (-π) π, (rexp x, y).1 * f (cyl (rexp x, y).1 z (rexp x, y).2) ∂volume = …
  simp [integral_const_mul,sq,mul_assoc]
end
end

-- Module D
def D.Facts : Prop :=
  (∀ «j» : ℕ, «j» < ((Numerics.«nJ») + (1 : ℕ)) → (∀ «i» : ℕ, «i» < (2800 : ℕ) → ((0 : ℝ) < (Numerics.«Wa» «j» «i»)))) ∧
  (∀ «j» : ℕ, «j» < ((Numerics.«nJ») + (1 : ℕ)) → (Numerics.psd (256 : ℕ) fun «p» «q» : ℕ => (((Nat.cast (if («p» = «q») then (1 : ℕ) else (0 : ℕ)) : ℝ) - … (the rest restates the numerics in Lean)
section
noncomputable section
open QM Numerics Finset Real
def cs (a L:ℝ) (q:ℕ) (t:ℝ) := cos (q*(π/L*(t-a)))
@[fun_prop] lemma cs_c (a L q) : Continuous (cs a L q) := by unfold cs; /-> ⊢ Continuous fun t => cos (↑q * (π / L * (t - a))) -/ fun_prop
@[fun_prop] lemma cs_l (a L q) : LB (cs a L q) := clb (cs_c ..)
lemma cs_i {L:ℝ} (p:L≠0) (a q l h) : ∫ t in l..h,cs a L q t=ci a L q l h := by
  unfold ci; split_ifs with e
  --> e : q = 0  ⊢ ∫ (t : ℝ) in l..h, cs a L q t = h - l
  · simp [cs,e]
  --> e : ¬q = 0
  --> ⊢ ∫ (t : ℝ) in l..h, cs a L q t = (sin (↑q * (π / L * (h - a))) - sin (↑q * (π / L * (l - a)))) / (↑q * (π / L))
  rw [sub_div]
  --> ⊢ ∫ (t : ℝ) in l..h, cs a L q t = sin (↑q * (π / L * (h - a))) / (↑q * (π / L)) - sin (↑q * (π / L * (l - a))) / (↑q * (π / L))
  refine intervalIntegral.integral_eq_sub_of_hasDerivAt (f:=fun t=>sin (q*(π/L*(t-a)))/(q*(π/L))) (fun t _=>?_) ((cs_c ..).intervalIntegrable _ _)
  --> t : ℝ;  x✝ : t ∈ Set.uIcc l h
  --> ⊢ HasDerivAt (fun t => sin (↑q * (π / L * (t - a))) / (↑q * (π / L))) (cs a L q t) t
  exact (((((hasDerivAt_id' t).sub_const a).const_mul _).const_mul _).sin.div_const _).congr_deriv (by unfold cs; /-> ⊢ cos (↑q * (π / L * (t - a))) * (↑q * (π / L * 1)) / (↑q * (π / L)) = cos (↑q * (π / L * (t - a))) -/ field_simp)
lemma cs_m (a L j k t) : cs a L j t*cs a L k t=(cs a L (j+k) t+cs a L (j-k+(k-j)) t)/2 := by
  unfold cs; generalize π/L*(t-a)=y
  --> y : ℝ  ⊢ cos (↑j * y) * cos (↑k * y) = (cos (↑(j + k) * y) + cos (↑(j - k + (k - j)) * y)) / 2
  rcases le_total j k with h|h <;> simp [Nat.sub_eq_zero_of_le h,Nat.cast_sub h,add_mul,sub_mul,cos_add,cos_sub] <;> ring
def cT := cosineMode (-12.75) 0.875
def cZ := cosineMode (-6.5) 6.5
@[fun_prop] lemma cT_l (j) : LB (cT j) := cm_l ..
@[fun_prop] lemma cZ_l (j) : LB (cZ j) := cm_l ..
@[fun_prop] lemma cZ_c (j) : Continuous (cZ j) := cm_c ..
lemma cT_e (j t) : cT j t=nt j*cs (-12.75) 13.625 j t := by unfold cT cosineMode nt nn cs; /-> ⊢ (if j = 0 then 1 else √2) / √(0.875 - -12.75) * cos (↑j * (π / (0.875 - -12.75) * (t - -12.75))) = (if j = 0 then 1 else √2) / √13.625 * cos (↑j * (π / 13.625 * (t - -12.75))) -/ norm_num
lemma cZ_e (j t) : cZ j t=nn 13 j*cs (-6.5) 13 j t := by unfold cZ cosineMode nn cs; /-> ⊢ (if j = 0 then 1 else √2) / √(6.5 - -6.5) * cos (↑j * (π / (6.5 - -6.5) * (t - -6.5))) = (if j = 0 then 1 else √2) / √13 * cos (↑j * (π / 13 * (t - -6.5))) -/ norm_num
def st (F:ℕ→ℝ) (t:ℝ) := F (iT t)
def sz (F:ℕ→ℝ) (t:ℝ) := F (iZ t)
def s2 (F:ℕ→ℕ→ℝ) (p:ℝ×ℝ) := F (iT p.1) (iZ p.2)
@[fun_prop] lemma s2_l (F) : LB (s2 F) := ix_lb ..
@[fun_prop] lemma st_l (F) : LB (st F) := (s2_l fun i _=>F i).comp (LB.id.pair .id)
@[fun_prop] lemma sz_l (F) : LB (sz F) := (s2_l fun _ i=>F i).comp (LB.id.pair .id)
def ga (j a:ℕ) (t:ℝ) := om j a*st (gr · a) t
@[fun_prop] lemma ga_l (j a) : LB (ga j a) := by unfold ga; /-> ⊢ LB fun t => om j a * st (fun x => gr x a) t -/ fun_prop
def eb (p:ℕ) (x:ℝ×ℝ) := ga (jx p) (ax p) x.1*cZ (jx p) x.2
@[fun_prop] lemma eb_l (p) : LB (eb p) := by unfold eb; /-> ⊢ LB fun x => ga (jx p) (ax p) x.1 * cZ (jx p) x.2 -/ fun_prop
def gb (m a:ℕ) := fun x=>∑ p∈range nB,Yc m p a*eb p x
@[fun_prop] lemma gb_l (m a) : LB (gb m a) := by unfold gb; /-> ⊢ LB fun x => ∑ p ∈ range nB, Yc m p a * eb p x -/ fun_prop
lemma icon {X:Type} [MeasurableSpace X] {μ:Measure X} {f g:X→ℝ} (h:∀x,f x=g x) : ∫ x,f x ∂μ=∫ x,g x ∂μ := by simp only [h]
section
variable (F:C.Facts)
include F
lemma st_i (w) {f:ℝ→ℝ} (c:Continuous f) : ∫ t,st w t*f t ∂mT=∑ i∈range 2800,w i*∫ t in tg i..tg (i+1),f t := by
  have := ix_int (n:=2799) (fun i h=>(F.2.1 i h).1) w c
  --> this : ∫ (t : ℝ), w (ix tg 2799 t) * f t ∂iv (tg 0) (tg (2799 + 1)) = ∑ i ∈ range (2799 + 1), w i * ∫ (t : ℝ) in tg i..tg (i + 1), f t
  rwa [F.1.1,F.1.2.1] at this
lemma st_c (w:ℕ→ℝ) (q) : ∑ i∈range 2800,w i*It q i=∫ t,st w t*cs (-12.75) 13.625 q t ∂mT := by
  simp only [st_i F w (cs_c ..),cs_i (L:=13.625) (by norm_num),It]
lemma sz_c (w:ℕ→ℝ) (q) : ∑ i∈range 4200,w i*Iz q i=∫ t,sz w t*cs (-6.5) 13 q t ∂mZ := by
  have := ix_int (n:=4199) (fun i h=>(F.2.2.1 i h).1) w (cs_c (-6.5) 13 q)
  --> this : ∫ (t : ℝ), w (ix zg 4199 t) * cs (-6.5) 13 q t ∂iv (zg 0) (zg (4199 + 1)) = ∑ i ∈ range (4199 + 1), w i * ∫ (t : ℝ) in zg i..zg (i + 1), cs (-6.5) 13 q t
  rw [F.1.2.2.1,F.1.2.2.2] at this
  --> this : ∫ (t : ℝ), w (ix zg 4199 t) * cs (-6.5) 13 q t ∂iv (-6.5) 6.5 = …
  simp only [cs_i (L:=13) (by norm_num)] at this; /-> this : … = ∑ x ∈ range (4199 + 1), w x * ci (-6.5) 13 q (zg x) (zg (x + 1)) -/ exact this.symm
lemma st_g (w:ℕ→ℝ) (j k a b) : ip mT (st w) (ga j a) (ga k b)=om j a*om k b*∑ i∈range 2800,w i*gg a b i := by
  have := st_i F (fun i=>w i*gr i a*gr i b) (continuous_const (y:=1))
  --> this : ∫ (t : ℝ), st (fun i => w i * gr i a * gr i b) t * 1 ∂mT = ∑ i ∈ range 2800, w i * gr i a * gr i b * ∫ (t : ℝ) in tg i..tg (i + 1), 1
  simp only [integral_one,mul_assoc] at this
  --> this : ∫ (t : ℝ), st (fun i => w i * (gr i a * gr i b)) t * 1 ∂mT = ∑ x ∈ range 2800, w x * (gr x a * (gr x b * (tg (x + 1) - tg x)))
  simp only [gg,mul_assoc,←this,←integral_const_mul]
  --> ⊢ ip mT (st w) (ga j a) (ga k b) = ∫ (a_1 : ℝ), om j a * (om k b * (st (fun i => w i * (gr i a * gr i b)) a_1 * 1)) ∂mT
  exact icon fun t=>by simp only [ga,st]; /-> t : ℝ  ⊢ om j a * gr (iT t) a * (w (iT t) * (om k b * gr (iT t) b)) = om j a * (om k b * (w (iT t) * (gr (iT t) a * gr (iT t) b) * 1)) -/ ring
lemma mz_e (G:D.Facts) (m q i) : mz m q i=∑ j∈range 4200,wb m i j*Iz q j := by
  have Z := G.2.2.2.2.2.2.2.1
  --> Z : ∀ j < 4201, zg (4200 - j) = -zg j
  have s (z:ℝ) : sin (q*(π/13*(-z- -6.5)))= -((-1)^q*sin (q*(π/13*(z- -6.5)))) := by rw [←sin_nat_mul_pi_sub]; congr 1; /-> ⊢ ↑q * (π / 13 * (-z - -6.5)) = ↑q * π - ↑q * (π / 13 * (z - -6.5)) -/ ring
  have k (j) (h:j∈range 2100) : wb m i (2100+(2100-1-j))*Iz q (2100+(2100-1-j))=(-1)^q*(wb m i j*Iz q j) := by
    rw [mem_range] at h
    --> h : j < 2100
    have a : zg (4199-j)= -zg (j+1) := by rw [←Z _ (by omega)]; /-> ⊢ zg (4199 - j) = zg (4200 - (j + 1)) -/ exact congrArg _ (by omega)
    have b : zg (4199-j+1)= -zg j := by rw [←Z _ (by omega)]; /-> ⊢ zg (4199 - j + 1) = zg (4200 - j) -/ exact congrArg _ (by omega)
    rw [show 2100+(2100-1-j)=4199-j by omega]
    --> ⊢ wb m i (4199 - j) * Iz q (4199 - j) = (-1) ^ q * (wb m i j * Iz q j)
    unfold wb Wb Iz ci
    rw [show 4199-(4199-j)=j by omega,min_comm,a,b,s,s]
    split_ifs with c
    --> c : q = 0
    --> ⊢ 1 / (lam i + min (UU i j) (UU i (4199 - j)) + 0.4995 * ↑m) * (-zg j - -zg (j + 1)) = (-1) ^ q * (1 / (lam i + min (UU i j) (UU i (4199 - j)) + 0.4995 * ↑m) * (zg (j + 1) - zg j))
    · rw [c]; /-> ⊢ … = (-1) ^ 0 * … -/ ring
    --> c : ¬q = 0
    --> ⊢ 1 / (lam i + min (UU i j) (UU i (4199 - j)) + 0.4995 * ↑m) * ((-((-1) ^ q * sin (↑q * (π / 13 * (zg j - -6.5)))) - -((-1) ^ q * sin (↑q * (π / 13 * (zg (j + 1) - -6.5))))) / (↑q * (π / 13))) = (-1) ^ q * (1 / (lam i + min (UU i j) (UU i (4199 - j)) + 0.4995 * ↑m) * ((sin (↑q * (π / 13 * (zg (j + 1) - -6.5))) - sin (↑q * (π / 13 * (zg j - -6.5)))) / (↑q * (π / 13))))
    · ring
  rw [show range 4200=range (2100+2100) by norm_num,sum_range_add,←sum_range_reflect (fun j=>wb m i (2100+j)*Iz q (2100+j)),sum_congr rfl k,←mul_sum,neg_one_pow_eq_pow_mod_two,mz]
  --> ⊢ (if q % 2 = 0 then 2 * ∑ j ∈ range 2100, wb m i j * Iz q j else 0) = ∑ x ∈ range 2100, wb m i x * Iz q x + (-1) ^ (q % 2) * ∑ i_1 ∈ range 2100, wb m i i_1 * Iz q i_1
  rcases Nat.mod_two_eq_zero_or_one q with h|h <;> simp [h,two_mul]
lemma Gb_e (G:D.Facts) (m p q) : ip m2 (s2 (wb m)) (eb p) (eb q)=Gb m p q := by
  have := st_g F (fun i=>nn 13 (jx p)*nn 13 (jx q)/2*(mz m (jx p+jx q) i+mz m (jx p-jx q+(jx q-jx p)) i)) (jx p) (jx q) (ax p) (ax q)
  --> this : ip mT (st fun i => nn 13 (jx p) * nn 13 (jx q) / 2 * (mz m (jx p + jx q) i + mz m (jx p - jx q + (jx q - jx p)) i)) (ga (jx p) (ax p)) (ga (jx q) (ax q)) = om (jx p) (ax p) * om (jx q) (ax q) * ∑ i ∈ range 2800, nn 13 (jx p) * nn 13 (jx q) / 2 * (mz m (jx p + jx q) i + mz m (jx p - jx q + (jx q - jx p)) i) * gg (ax p) (ax q) i
  refine Eq.trans ?_ (this.trans (by simp only [Gb,Tb,mul_assoc,←mul_sum,add_mul,sum_add_distrib]))
  --> ⊢ ip m2 (s2 (wb m)) (eb p) (eb q) = ip mT (st fun i => nn 13 (jx p) * nn 13 (jx q) / 2 * (mz m (jx p + jx q) i + mz m (jx p - jx q + (jx q - jx p)) i)) (ga (jx p) (ax p)) (ga (jx q) (ax q))
  rw [ip,integral_prod _ (LB.i (by fun_prop))]
  --> ⊢ ∫ (x : ℝ), ∫ (y : ℝ), eb p (x, y) * (s2 (wb m) (x, y) * eb q (x, y)) ∂mZ ∂mT = …
  refine icon fun t=>?_
  --> t : ℝ
  --> ⊢ ∫ (y : ℝ), eb p (t, y) * (s2 (wb m) (t, y) * eb q (t, y)) ∂mZ = ga (jx p) (ax p) t * (st (fun i => …) t * ga (jx q) (ax q) t)
  simp only [st,mz_e F G,sz_c F]
  --> ⊢ … = ga (jx p) (ax p) t * (nn 13 (jx p) * nn 13 (jx q) / 2 * (∫ (t_1 : ℝ), sz (wb m (iT t)) t_1 * cs (-6.5) 13 (jx p + jx q) t_1 ∂mZ + ∫ (t_1 : ℝ), sz (wb m (iT t)) t_1 * cs (-6.5) 13 (jx p - jx q + (jx q - jx p)) t_1 ∂mZ) * ga (jx q) (ax q) t)
  rw [←iadd (by fun_prop) (by fun_prop)]
  --> ⊢ … = ga (jx p) (ax p) t * ((nn 13 (jx p) * nn 13 (jx q) / 2 * ∫ (x : ℝ), sz (wb m (iT t)) x * cs (-6.5) 13 (jx p + jx q) x + sz (wb m (iT t)) x * cs (-6.5) 13 (jx p - jx q + (jx q - jx p)) x ∂mZ) * ga (jx q) (ax q) t)
  simp only [←integral_const_mul,←integral_mul_const]
  --> ⊢ … = ∫ (a : ℝ), ga (jx p) (ax p) t * (nn 13 (jx p) * nn 13 (jx q) / 2 * (sz (wb m (iT t)) a * cs (-6.5) 13 (jx p + jx q) a + sz (wb m (iT t)) a * cs (-6.5) 13 (jx p - jx q + (jx q - jx p)) a) * ga (jx q) (ax q) t) ∂mZ
  refine icon fun z=>?_
  --> z : ℝ
  --> ⊢ eb p (t, z) * (s2 (wb m) (t, z) * eb q (t, z)) = ga (jx p) (ax p) t * (nn 13 (jx p) * nn 13 (jx q) / 2 * (sz (wb m (iT t)) z * cs (-6.5) 13 (jx p + jx q) z + sz (wb m (iT t)) z * cs (-6.5) 13 (jx p - jx q + (jx q - jx p)) z) * ga (jx q) (ax q) t)
  simp only [eb,s2,sz,cZ_e]
  --> ⊢ ga (jx p) (ax p) t * (nn 13 (jx p) * cs (-6.5) 13 (jx p) z) * (wb m (iT t) (iZ z) * (ga (jx q) (ax q) t * (nn 13 (jx q) * cs (-6.5) 13 (jx q) z))) = ga (jx p) (ax p) t * (nn 13 (jx p) * nn 13 (jx q) / 2 * (wb m (iT t) (iZ z) * cs (-6.5) 13 (jx p + jx q) z + wb m (iT t) (iZ z) * …) * ga (jx q) (ax q) t)
  linear_combination ga (jx p) (ax p) t*ga (jx q) (ax q) t*nn 13 (jx p)*nn 13 (jx q)*wb m (iT t) (iZ z)*cs_m (-6.5) 13 (jx p) (jx q) z
lemma Nr_e (m a) : ip m2 (fun p=>exp (-2*p.1)) (gb m a) (gb m a)=Nr m a := by
  refine (ipl _ _ eb_l (by fun_prop) (gb_l ..)).trans (sum_congr rfl fun p _=>congrArg _ ?_)
  --> p : ℕ;  x✝ : p ∈ range nB
  --> ⊢ ip m2 (fun p => rexp (-2 * p.1)) (eb p) (gb m a) = ∑ q ∈ range nB, Yc m q a * if jx p = jx q then om (jx p) (ax p) * om (jx q) (ax q) * Ng (ax p) (ax q) else 0
  refine (ipr _ _ eb_l (by fun_prop) (eb_l _)).trans (sum_congr rfl fun q _=>congrArg _ ?_)
  --> q : ℕ;  x✝ : q ∈ range nB  ⊢ ip m2 (fun p => rexp (-2 * p.1)) (eb p) (eb q) = …
  have n : ∫ t,st (fun i=>gr i (ax p)*gr i (ax q)) t*exp (-2*t) ∂mT=Ng (ax p) (ax q) := by
    rw [st_i F _ (by fun_prop)]; refine sum_congr rfl fun i _=>congrArg _ ?_
    --> i : ℕ;  x✝ : i ∈ range 2800
    --> ⊢ ∫ (t : ℝ) in tg i..tg (i + 1), rexp (-2 * t) = (rexp (-2 * tg i) - rexp (-2 * tg (i + 1))) / 2
    rw [intervalIntegral.integral_comp_mul_left exp (by norm_num),integral_exp,smul_eq_mul]; /-> ⊢ (-2)⁻¹ * (rexp (-2 * tg (i + 1)) - rexp (-2 * tg i)) = (rexp (-2 * tg i) - rexp (-2 * tg (i + 1))) / 2 -/ ring
  have o : ∫ z,cZ (jx p) z*cZ (jx q) z ∂mZ=_ := integral_cosineMode_mul (by norm_num) _ _
  --> o : ∫ (z : ℝ), cZ (jx p) z * cZ (jx q) z ∂mZ = if jx p = jx q then 1 else 0
  rw [←mul_boole,←o,←n,mul_assoc,←integral_prod_mul,←integral_const_mul]
  --> ⊢ … = ∫ (a : ℝ × ℝ), om (jx p) (ax p) * om (jx q) (ax q) * (st (fun i => gr i (ax p) * gr i (ax q)) a.1 * rexp (-2 * a.1) * (cZ (jx p) a.2 * cZ (jx q) a.2)) ∂mT.prod mZ
  exact icon fun x=>by simp only [eb,ga,st]; /-> x : ℝ × ℝ  ⊢ om (jx p) (ax p) * gr (iT x.1) (ax p) * cZ (jx p) x.2 * (rexp (-2 * x.1) * (om (jx q) (ax q) * gr (iT x.1) (ax q) * cZ (jx q) x.2)) = om (jx p) (ax p) * om (jx q) (ax q) * (gr (iT x.1) (ax p) * gr (iT x.1) (ax q) * rexp (-2 * x.1) * (cZ (jx p) x.2 * cZ (jx q) x.2)) -/ ring
variable (G:D.Facts)
include G
lemma stepA {j} (hj:j< nJ+1) {f g:ℝ→ℝ} (h:∀t,HasDerivAt f (g t) t) (c:Continuous g) (l:LB f) {k} (hk:j≤ k) : 0≤(∫ t,0.4995*g t^2+(kz k*exp t^2-st lam t)*f t^2 ∂mT)+∑ a∈range 22,(∫ t,ga j a t*f t ∂mT)^2 := by
  have lg := clb c
  --> lg : LB g
  have e1 (p q) : ip mT (st (wa j)) (fun t=>sk p*cT p t) (fun t=>sk q*cT q t)=sk p*sk q*(nt p*nt q/2*(mo j (p+q)+mo j (p-q+(q-p)))) := by
    simp only [mo,st_c F]; rw [←iadd (by fun_prop) (by fun_prop)]; simp only [←integral_const_mul,cT_e]
    --> ⊢ (ip mT (st (wa j)) (fun t => sk p * (nt p * cs (-12.75) 13.625 p t)) fun t => sk q * (nt q * cs (-12.75) 13.625 q t)) = ∫ (a : ℝ), sk p * sk q * (nt p * nt q / 2 * (st (wa j) a * cs (-12.75) 13.625 (p + q) a + st (wa j) a * cs (-12.75) 13.625 (p - q + (q - p)) a)) ∂mT
    exact icon fun t=>by linear_combination sk p*sk q*nt p*nt q*st (wa j) t*cs_m (-12.75) 13.625 p q t
  have e2 (p a) : ip mT (st (wa j)) (fun t=>sk p*cT p t) (ga j a)=Ba j p a := by
    unfold Ba; split_ifs with z
    --> z : om j a = 0  ⊢ ip mT (st (wa j)) (fun t => sk p * cT p t) (ga j a) = 0
    · simp [ip,ga,z]
    --> z : ¬om j a = 0  ⊢ … = sk p * nt p * om j a * ∑ i ∈ range 2800, wa j i * gr i a * It p i
    rw [st_c F,←integral_const_mul]; /-> ⊢ … = ∫ (a_1 : ℝ), sk p * nt p * om j a * (st (fun i => wa j i * gr i a) a_1 * cs (-12.75) 13.625 p a_1) ∂mT -/ exact icon fun t=>by simp only [cT_e,ga,st]; /-> t : ℝ  ⊢ sk p * (nt p * cs (-12.75) 13.625 p t) * (wa j (iT t) * (om j a * gr (iT t) a)) = sk p * nt p * om j a * (wa j (iT t) * gr (iT t) a * cs (-12.75) 13.625 p t) -/ ring
  have b := BS (μ:=mT) (n:=256) (r:=22) (e:=fun p t=>sk p*cT p t) (fun _=>by fun_prop) (ga_l j) (st_l (wa j)) (st_l (Wa j)) l (fun t=>⟨G.1 j hj _ (ix_lt ..),rfl⟩) (Ma j) (by
    --> ⊢ psd 256 fun i j_1 => ((if i = j_1 then 1 else 0) - ip mT (st (wa j)) (fun t => sk i * cT i t) fun t => sk j_1 * cT j_1 t) + ∑ a ∈ range 22, Ma j i a * (2 * ip mT (st (wa j)) (fun t => sk j_1 * cT j_1 t) (ga j a) - Ma j j_1 a - ∑ b ∈ range 22, Ma j j_1 b * ip mT (st (wa j)) (ga j b) (ga j a))
    simpa only [e1,e2,st_g F,Ra,Ca,Nat.cast_ite,Nat.cast_one,Nat.cast_zero] using G.2.1 j hj)
  --> b : ∑ i ∈ range 256, (∫ (x : ℝ), sk i * cT i x * f x ∂mT) ^ 2 ≤ ∫ (x : ℝ), st (Wa j) x * f x ^ 2 ∂mT + ∑ a ∈ range 22, (∫ (x : ℝ), ga j a x * f x ∂mT) ^ 2
  have n := neu (a:=-12.75) (b:=0.875) (by norm_num) h c 256
  --> n : (↑256 * π / (0.875 - -12.75)) ^ 2 * ∫ (t : ℝ), f t ^ 2 ∂iv (-12.75) 0.875 - ∑ j ∈ range 256, ((↑256 * π / (0.875 - -12.75)) ^ 2 - (↑j * π / (0.875 - -12.75)) ^ 2) * (∫ (t : ℝ), cosineMode (-12.75) 0.875 j t * f t ∂iv (-12.75) 0.875) ^ 2 ≤ ∫ (t : ℝ), g t ^ 2 ∂iv (-12.75) 0.875
  rw [show (0.875:ℝ)- -12.75=13.625 by norm_num] at n
  --> n : (↑256 * π / 13.625) ^ 2 * … - ∑ j ∈ range 256, ((↑256 * π / 13.625) ^ 2 - (↑j * π / 13.625) ^ 2) * … ≤ …
  rw [sum_congr rfl (g:=fun p:ℕ=>0.4995*((((256:ℕ)*π/13.625)^2-(p*π/13.625)^2)*(∫ t,cosineMode (-12.75) 0.875 p t*f t ∂mT)^2)) (fun p a=>by
    --> p : ℕ;  a : p ∈ range 256
    --> ⊢ (∫ (x : ℝ), sk p * cT p x * f x ∂mT) ^ 2 = 0.4995 * (((↑256 * π / 13.625) ^ 2 - (↑p * π / 13.625) ^ 2) * (∫ (t : ℝ), cosineMode (-12.75) 0.875 p t * f t ∂mT) ^ 2)
    have := (mem_range.1 a).le
    --> this : p ≤ 256
    simp only [mul_assoc,integral_const_mul]
    --> ⊢ (sk p * ∫ (a : ℝ), cT p a * f a ∂mT) ^ 2 = …
    rw [mul_pow,sk,sq_sqrt (sub_nonneg.2 (by unfold kt; gcongr))]; unfold kt cT; ring),←mul_sum] at b
  --> b : 0.4995 * ∑ i ∈ range 256, ((↑256 * π / 13.625) ^ 2 - (↑i * π / 13.625) ^ 2) * (∫ (t : ℝ), cosineMode (-12.75) 0.875 i t * f t ∂mT) ^ 2 ≤ …
  have w : ∫ t,st (Wa j) t*f t^2 ∂mT≤∫ t,kt 256*f t^2+(kz k*exp t^2-st lam t)*f t^2 ∂mT := setIntegral_mono_on (LB.i (by fun_prop)) (LB.i (by fun_prop)) measurableSet_Ico fun t a=>by
    --> t : ℝ;  a : t ∈ Set.Ico (-12.75) 0.875
    --> ⊢ st (Wa j) t * f t ^ 2 ≤ kt 256 * f t ^ 2 + (kz k * rexp t ^ 2 - st lam t) * f t ^ 2
    have : tg (iT t)≤ t := (ix_mem (by rwa [F.1.1,F.1.2.1])).1
    have : kz j*rg (iT t)^2*f t^2≤ kz k*exp t^2*f t^2 := by unfold kz rg; /-> ⊢ 0.4995 * (↑j * π / 13) ^ 2 * rexp (tg (iT t)) ^ 2 * f t ^ 2 ≤ 0.4995 * (↑k * π / 13) ^ 2 * rexp t ^ 2 * f t ^ 2 -/ gcongr
    simp only [st,Wa]; /-> ⊢ (kt 256 + kz j * rg (iT t) ^ 2 - lam (iT t)) * f t ^ 2 ≤ kt 256 * f t ^ 2 + (kz k * rexp t ^ 2 - lam (iT t)) * f t ^ 2 -/ linarith
  isplit at w ⊢
  --> w : … ≤ kt 256 * ∫ (a : ℝ), f a ^ 2 ∂mT + ∫ (x : ℝ), (kz k * rexp x ^ 2 - st lam x) * f x ^ 2 ∂mT
  --> ⊢ 0 ≤ 0.4995 * ∫ (a : ℝ), g a ^ 2 ∂mT + ∫ (x : ℝ), (kz k * rexp x ^ 2 - st lam x) * f x ^ 2 ∂mT + …
  simp only [kt,mT] at w b ⊢; linarith only [w,b,n]
lemma stepB {m} (hm:m<2) {f g h:ℝ×ℝ→ℝ} (cf:Continuous f) (cg:Continuous g) (ch:Continuous h) (dt:∀t z,HasDerivAt (fun t=>f (t,z)) (g (t,z)) t) (dz:∀t z,HasDerivAt (fun z=>f (t,z)) (h (t,z)) z) :
    0≤(∫ p,0.4995*g p^2+0.4995*exp p.1^2*h p^2+(s2 UU p+0.4995*(m:ℕ))*f p^2 ∂m2)+∑ a∈range 8,(∫ p,gb m a p*f p ∂m2)^2 := by
  have lf := clb cf; have lg := clb cg; have lh := clb ch
  --> lf : LB f;  lg : LB g;  lh : LB h
  have e1 (p a) : ip m2 (s2 (wb m)) (eb p) (gb m a)=Bb m p a := (ipr _ _ eb_l (s2_l _) (eb_l _)).trans (by simp only [Gb_e F G,Bb])
  have e2 (b a) : ip m2 (s2 (wb m)) (gb m b) (gb m a)=Cb m b a := (ipl _ _ eb_l (s2_l _) (gb_l ..)).trans (by simp only [e1,Cb])
  have b := BS (μ:=m2) (n:=nB) (r:=8) eb_l (gb_l m) (s2_l (wb m)) (s2_l (Wb m)) lf (fun t=>⟨G.2.2.1 m hm _ (ix_lt ..) _ (ix_lt ..),rfl⟩) (Mb m) (by
    --> ⊢ psd nB fun i j => (if i = j then 1 else 0) - ip m2 (s2 (wb m)) (eb i) (eb j) + ∑ a ∈ range 8, Mb m i a * (2 * ip m2 (s2 (wb m)) (eb j) (gb m a) - Mb m j a - ∑ b ∈ range 8, Mb m j b * ip m2 (s2 (wb m)) (gb m b) (gb m a))
    simpa only [e1,e2,Gb_e F G,Rb,Nat.cast_ite,Nat.cast_one,Nat.cast_zero] using G.2.2.2.1 m hm)
  --> b : ∑ i ∈ range nB, (∫ (x : ℝ × ℝ), eb i x * f x ∂m2) ^ 2 ≤ ∫ (x : ℝ × ℝ), s2 (Wb m) x * f x ^ 2 ∂m2 + ∑ a ∈ range 8, (∫ (x : ℝ × ℝ), gb m a x * f x ∂m2) ^ 2
  obtain ⟨N,hN⟩ : ∃N,400≤ kz N*exp (-12.75)^2 := (((((Filter.tendsto_pow_atTop two_ne_zero).comp ((tendsto_natCast_atTop_atTop.atTop_mul_const pi_pos).atTop_div_const (r:=13) (by norm_num))).const_mul_atTop (r:=0.4995) (by norm_num)).atTop_mul_const (r:=exp (-12.75)^2) (by positivity)).eventually_ge_atTop 400).exists
  let A := fun j t=>∫ z,cZ j z*f (t,z) ∂mZ
  let B := fun j t=>∫ z,cZ j z*g (t,z) ∂mZ
  have lA (j) : LB (A j) := clb (cpar _ _ (by fun_prop))
  have cB (j) : Continuous (B j) := cpar _ _ (by fun_prop)
  have lB (j) := clb (cB j)
  --> lB : ∀ (j : ℕ), LB (B j)
  have s := sum_nonneg (s:=range N) fun j _=>stepA F G (j:=min j nJ) (by omega) (f:=A j) (g:=B j) (fun t=>dpar (fun t z=>(dt t z).const_mul (cZ j z)) _ _ t (by fun_prop) (by fun_prop)) (cB j) (lA j) (min_le_left j nJ)
  --> s : 0 ≤ ∑ i ∈ range N, (∫ (t : ℝ), 0.4995 * B i t ^ 2 + (kz i * rexp t ^ 2 - st lam t) * A i t ^ 2 ∂mT + ∑ a ∈ range 22, (∫ (t : ℝ), ga (min i nJ) a t * A i t ∂mT) ^ 2)
  rw [sum_add_distrib,←isum _ (fun _=>by fun_prop)] at s
  --> s : 0 ≤ ∫ (x : ℝ), ∑ i ∈ range N, (0.4995 * B i x ^ 2 + (kz i * rexp x ^ 2 - st lam x) * A i x ^ 2) ∂mT + ∑ x ∈ range N, ∑ a ∈ range 22, (∫ (t : ℝ), ga (min x nJ) a t * A x t ∂mT) ^ 2
  have r : ∑ j∈range N,∑ a∈range 22,(∫ t,ga (min j nJ) a t*A j t ∂mT)^2≤∑ p∈range nB,(∫ x,eb p x*f x ∂m2)^2 := by
    rw [←sum_product',←sum_filter_of_ne (p:=fun x:ℕ×ℕ=>om (min x.1 nJ) x.2≠0) (fun x _ a b=>a (by simp [ga,b]))]
    --> ⊢ ∑ x ∈ range N ×ˢ range 22 with om (min x.1 nJ) x.2 ≠ 0, (∫ (t : ℝ), ga (min x.1 nJ) x.2 t * A x.1 t ∂mT) ^ 2 ≤ …
    set S := (range N×ˢrange 22).filter fun x=>om (min x.1 nJ) x.2≠0
    --> ⊢ ∑ x ∈ S, … ≤ …
    have k (x) (a:x∈S) : min x.1 nJ=x.1∧px x.1 x.2< nB∧jx (px x.1 x.2)=x.1∧ax (px x.1 x.2)=x.2 := by
      simp only [S,mem_filter,mem_product,mem_range] at a
      --> a : (x.1 < N ∧ x.2 < 22) ∧ om (min x.1 nJ) x.2 ≠ 0
      have := (G.2.2.2.2.1 (min x.1 nJ) (by omega) _ a.1.2).resolve_left a.2
      --> this : min x.1 nJ < nJ ∧ px (min x.1 nJ) x.2 < nB ∧ jx (px (min x.1 nJ) x.2) = min x.1 nJ ∧ ax (px (min x.1 nJ) x.2) = x.2
      have e : min x.1 nJ=x.1 := by omega
      rw [e] at this; /-> this : x.1 < nJ ∧ px x.1 x.2 < nB ∧ jx (px x.1 x.2) = x.1 ∧ ax (px x.1 x.2) = x.2 -/ exact ⟨e,this.2⟩
    refine le_trans ?_ (sum_le_sum_of_subset_of_nonneg (s:=S.image fun x=>px x.1 x.2) (image_subset_iff.2 fun x a=>mem_range.2 (k x a).2.1) fun _ _ _=>sq_nonneg _)
    --> ⊢ … ≤ ∑ i ∈ image (fun x => px x.1 x.2) S, (∫ (x : ℝ × ℝ), eb i x * f x ∂m2) ^ 2
    rw [sum_image (fun x a y b e=>Prod.ext ((k x a).2.2.1.symm.trans ((congrArg jx e).trans (k y b).2.2.1)) ((k x a).2.2.2.symm.trans ((congrArg ax e).trans (k y b).2.2.2)))]
    --> ⊢ … ≤ ∑ x ∈ S, (∫ (x_1 : ℝ × ℝ), eb (px x.1 x.2) x_1 * f x_1 ∂m2) ^ 2
    refine sum_le_sum fun x a=>?_
    --> x : ℕ × ℕ;  a : x ∈ S
    --> ⊢ (∫ (t : ℝ), ga (min x.1 nJ) x.2 t * A x.1 t ∂mT) ^ 2 ≤ (∫ (x_1 : ℝ × ℝ), eb (px x.1 x.2) x_1 * f x_1 ∂m2) ^ 2
    rw [integral_prod _ (LB.i (by fun_prop))]
    --> ⊢ … ≤ (∫ (x_1 : ℝ), ∫ (y : ℝ), eb (px x.1 x.2) (x_1, y) * f (x_1, y) ∂mZ ∂mT) ^ 2
    simp only [eb,k x a,mul_assoc,integral_const_mul,A,le_refl]
  have z : ∫ t,∑ j∈range N,(0.4995*B j t^2+(kz j*exp t^2-st lam t)*A j t^2) ∂mT≤∫ p,0.4995*g p^2+0.4995*exp p.1^2*h p^2-st lam p.1*f p^2 ∂m2 := by
    rw [integral_prod _ (LB.i (by fun_prop))]
    --> ⊢ … ≤ ∫ (x : ℝ), ∫ (y : ℝ), 0.4995 * g (x, y) ^ 2 + 0.4995 * rexp (x, y).1 ^ 2 * h (x, y) ^ 2 - st lam (x, y).1 * f (x, y) ^ 2 ∂mZ ∂mT
    refine setIntegral_mono_on (LB.i (by fun_prop)) (LB.i (LB.par (by fun_prop) _ _)) measurableSet_Ico fun t a=>?_
    --> t : ℝ;  a : t ∈ Set.Ico (-12.75) 0.875
    --> ⊢ … ≤ ∫ (y : ℝ), 0.4995 * g (t, y) ^ 2 + 0.4995 * rexp (t, y).1 ^ 2 * h (t, y) ^ 2 - st lam (t, y).1 * f (t, y) ^ 2 ∂mZ
    isplit
    --> ⊢ … ≤ 0.4995 * ∫ (a : ℝ), g (t, a) ^ 2 ∂mZ + 0.4995 * rexp t ^ 2 * ∫ (a : ℝ), h (t, a) ^ 2 ∂mZ - st lam t * ∫ (a : ℝ), f (t, a) ^ 2 ∂mZ
    have b1 : ∑ j∈range N,B j t^2≤∫ z,g (t,z)^2 ∂mZ := bes cZ_l (by fun_prop) fun i _ j _=>integral_cosineMode_mul (by norm_num) i j
    have b2 : ∑ j∈range N,A j t^2≤∫ z,f (t,z)^2 ∂mZ := bes cZ_l (by fun_prop) fun i _ j _=>integral_cosineMode_mul (by norm_num) i j
    have n := neu (a:=-6.5) (b:=6.5) (by norm_num) (dz t) (by fun_prop) N
    --> n : (↑N * π / (6.5 - -6.5)) ^ 2 * ∫ (t_1 : ℝ), f (t, t_1) ^ 2 ∂iv (-6.5) 6.5 - ∑ j ∈ range N, ((↑N * π / (6.5 - -6.5)) ^ 2 - (↑j * π / (6.5 - -6.5)) ^ 2) * (∫ (t_1 : ℝ), cosineMode (-6.5) 6.5 j t_1 * f (t, t_1) ∂iv (-6.5) 6.5) ^ 2 ≤ ∫ (t_1 : ℝ), h (t, t_1) ^ 2 ∂iv (-6.5) 6.5
    rw [show (6.5:ℝ)- -6.5=13 by norm_num] at n
    --> n : (↑N * π / 13) ^ 2 * … - ∑ j ∈ range N, ((↑N * π / 13) ^ 2 - (↑j * π / 13) ^ 2) * … ≤ …
    change _-∑ j∈range N,_*A j t^2≤_ at n
    --> n : … - ∑ j ∈ range N, … * A j t ^ 2 ≤ …
    have p : st lam t≤ kz N*exp t^2 := (G.2.2.2.2.2.1 _ (ix_lt ..)).trans (hN.trans (by have := a.1; unfold kz; /-> this : -12.75 ≤ t  ⊢ 0.4995 * (↑N * π / 13) ^ 2 * rexp (-12.75) ^ 2 ≤ 0.4995 * (↑N * π / 13) ^ 2 * rexp t ^ 2 -/ gcongr))
    have e (j) : kz j*exp t^2*A j t^2=0.4995*exp t^2*((j*π/13)^2*A j t^2) := by unfold kz; /-> ⊢ 0.4995 * (↑j * π / 13) ^ 2 * rexp t ^ 2 * A j t ^ 2 = 0.4995 * rexp t ^ 2 * ((↑j * π / 13) ^ 2 * A j t ^ 2) -/ ring
    simp only [sub_mul,e,sum_add_distrib,sum_sub_distrib,←mul_sum] at n ⊢
    --> n : … - ((↑N * π / 13) ^ 2 * ∑ i ∈ range N, A i t ^ 2 - ∑ x ∈ range N, (↑x * π / 13) ^ 2 * A x t ^ 2) ≤ …
    --> ⊢ 0.4995 * ∑ i ∈ range N, B i t ^ 2 + (0.4995 * rexp t ^ 2 * ∑ i ∈ range N, (↑i * π / 13) ^ 2 * A i t ^ 2 - st lam t * ∑ i ∈ range N, A i t ^ 2) ≤ …
    unfold kz at p
    --> p : st lam t ≤ 0.4995 * (↑N * π / 13) ^ 2 * rexp t ^ 2
    simp only [mZ] at b1 b2 ⊢
    --> b1 : ∑ j ∈ range N, B j t ^ 2 ≤ ∫ (z : ℝ), g (t, z) ^ 2 ∂iv (-6.5) 6.5
    --> b2 : ∑ j ∈ range N, A j t ^ 2 ≤ ∫ (z : ℝ), f (t, z) ^ 2 ∂iv (-6.5) 6.5
    --> ⊢ … ≤ 0.4995 * ∫ (a : ℝ), g (t, a) ^ 2 ∂iv (-6.5) 6.5 + 0.4995 * rexp t ^ 2 * ∫ (a : ℝ), h (t, a) ^ 2 ∂iv (-6.5) 6.5 - st lam t * ∫ (a : ℝ), f (t, a) ^ 2 ∂iv (-6.5) 6.5
    linarith only [b1,mul_nonneg (sub_nonneg.2 p) (sub_nonneg.2 b2),mul_le_mul_of_nonneg_left n (sq_nonneg (exp t))]
  have e : (∫ p,0.4995*g p^2+0.4995*exp p.1^2*h p^2+(s2 UU p+0.4995*m)*f p^2 ∂m2)≥(∫ p,0.4995*g p^2+0.4995*exp p.1^2*h p^2-st lam p.1*f p^2 ∂m2)+∫ p,s2 (Wb m) p*f p^2 ∂m2 := by
    rw [←iadd (by fun_prop) (by fun_prop)]; /-> ⊢ … ≥ ∫ (x : ℝ × ℝ), 0.4995 * g x ^ 2 + 0.4995 * rexp x.1 ^ 2 * h x ^ 2 - st lam x.1 * f x ^ 2 + s2 (Wb m) x * f x ^ 2 ∂m2 -/ exact imono fun p=>by simp only [s2,st,Wb]; /-> p : ℝ × ℝ  ⊢ … - lam (iT p.1) * f p ^ 2 + (lam (iT p.1) + min (UU (iT p.1) (iZ p.2)) (UU (iT p.1) (4199 - iZ p.2)) + 0.4995 * ↑m) * f p ^ 2 ≤ 0.4995 * g p ^ 2 + 0.4995 * rexp p.1 ^ 2 * h p ^ 2 + (UU (iT p.1) (iZ p.2) + 0.4995 * ↑m) * f p ^ 2 -/ linarith only [mul_le_mul_of_nonneg_right (min_le_left (UU (iT p.1) (iZ p.2)) (UU (iT p.1) (4199-iZ p.2))) (sq_nonneg (f p))]
  linarith only [e,z,r,s,b]
def mm (m:ℕ) : ℕ := if m=0 then 0 else 1
lemma stepC {f g h k:(ℝ×ℝ)×ℝ→ℝ} (cf:Continuous f) (cg:Continuous g) (ch:Continuous h) (ck:Continuous k) (dt:∀t z θ,HasDerivAt (fun t=>f ((t,z),θ)) (g ((t,z),θ)) t) (dz:∀t z θ,HasDerivAt (fun z=>f ((t,z),θ)) (h ((t,z),θ)) z) (da:∀p θ,HasDerivAt (fun θ=>f (p,θ)) (k (p,θ)) θ) (per:∀p,f (p,π)=f (p,-π)) :
    0≤(∫ p,(∫ θ,0.4995*g (p,θ)^2+0.4995*exp p.1^2*h (p,θ)^2+0.4995*k (p,θ)^2+s2 UU p*f (p,θ)^2 ∂mA) ∂m2)+∑ m∈range 3,∑ a∈range 8,(∫ p,gb (mm m) a p*(∫ θ,ang m θ*f (p,θ) ∂mA) ∂m2)^2 := by
  have lf := clb cf; have lg := clb cg; have lh := clb ch; have lk := clb ck
  --> lf : LB f;  lg : LB g;  lh : LB h;  lk : LB k
  have s := sum_nonneg (s:=range 3) fun m _=>stepB F G (m:=mm m) (by unfold mm; split_ifs <;> omega) (f:=fun p=>∫ θ,ang m θ*f (p,θ) ∂mA) (g:=fun p=>∫ θ,ang m θ*g (p,θ) ∂mA) (h:=fun p=>∫ θ,ang m θ*h (p,θ) ∂mA) (cpar _ _ (by fun_prop)) (cpar _ _ (by fun_prop)) (cpar _ _ (by fun_prop))
    (fun t z=>dpar (fun t θ=>(dt t z θ).const_mul (ang m θ)) _ _ t (by fun_prop) (by fun_prop)) (fun t z=>dpar (fun z θ=>(dz t z θ).const_mul (ang m θ)) _ _ z (by fun_prop) (by fun_prop))
  --> s : 0 ≤ ∑ i ∈ range 3, (∫ (p : ℝ × ℝ), 0.4995 * (∫ (θ : ℝ), ang i θ * g (p, θ) ∂mA) ^ 2 + 0.4995 * rexp p.1 ^ 2 * (∫ (θ : ℝ), ang i θ * h (p, θ) ∂mA) ^ 2 + (s2 UU p + 0.4995 * ↑(mm i)) * (∫ (θ : ℝ), ang i θ * f (p, θ) ∂mA) ^ 2 ∂m2 + ∑ a ∈ range 8, (∫ (p : ℝ × ℝ), gb (mm i) a p * ∫ (θ : ℝ), ang i θ * f (p, θ) ∂mA ∂m2) ^ 2)
  rw [sum_add_distrib,←isum _ (fun _=>by fun_prop)] at s
  --> s : 0 ≤ ∫ (x : ℝ × ℝ), ∑ i ∈ range 3, (0.4995 * (∫ (θ : ℝ), ang i θ * g (x, θ) ∂mA) ^ 2 + 0.4995 * rexp x.1 ^ 2 * (∫ (θ : ℝ), ang i θ * h (x, θ) ∂mA) ^ 2 + (s2 UU x + 0.4995 * ↑(mm i)) * (∫ (θ : ℝ), ang i θ * f (x, θ) ∂mA) ^ 2) ∂m2 + ∑ x ∈ range 3, ∑ a ∈ range 8, (∫ (p : ℝ × ℝ), gb (mm x) a p * ∫ (θ : ℝ), ang x θ * f (p, θ) ∂mA ∂m2) ^ 2
  refine s.trans (add_le_add (imono fun p=>?_) le_rfl)
  --> p : ℝ × ℝ
  --> ⊢ ∑ i ∈ range 3, (0.4995 * (∫ (θ : ℝ), ang i θ * g (p, θ) ∂mA) ^ 2 + 0.4995 * rexp p.1 ^ 2 * (∫ (θ : ℝ), ang i θ * h (p, θ) ∂mA) ^ 2 + (s2 UU p + 0.4995 * ↑(mm i)) * (∫ (θ : ℝ), ang i θ * f (p, θ) ∂mA) ^ 2) ≤ …
  isplit
  --> ⊢ … ≤ 0.4995 * ∫ (a : ℝ), g (p, a) ^ 2 ∂mA + 0.4995 * rexp p.1 ^ 2 * ∫ (a : ℝ), h (p, a) ^ 2 ∂mA + 0.4995 * ∫ (a : ℝ), k (p, a) ^ 2 ∂mA + s2 UU p * ∫ (a : ℝ), f (p, a) ^ 2 ∂mA
  have w := wirt (da p) (by fun_prop) (per p)
  --> w : ∑ m ∈ range 3, (if m = 0 then 0 else 1) * (∫ (t : ℝ), ang m t * f (p, t) ∂mA) ^ 2 + 4 * (∫ (t : ℝ), f (p, t) ^ 2 ∂mA - ∑ m ∈ range 3, (∫ (t : ℝ), ang m t * f (p, t) ∂mA) ^ 2) ≤ ∫ (t : ℝ), k (p, t) ^ 2 ∂mA
  have b1 := besA (f:=fun θ=>g (p,θ)) (by fun_prop)
  --> b1 : ∑ i ∈ range 3, (∫ (t : ℝ), ang i t * g (p, t) ∂mA) ^ 2 ≤ ∫ (t : ℝ), g (p, t) ^ 2 ∂mA
  have b2 := mul_le_mul_of_nonneg_left (besA (f:=fun θ=>h (p,θ)) (by fun_prop)) (sq_nonneg (exp p.1))
  --> b2 : rexp p.1 ^ 2 * ∑ i ∈ range 3, (∫ (t : ℝ), ang i t * h (p, t) ∂mA) ^ 2 ≤ rexp p.1 ^ 2 * ∫ (t : ℝ), h (p, t) ^ 2 ∂mA
  have b3 := mul_le_mul_of_nonneg_left (besA (f:=fun θ=>f (p,θ)) (by fun_prop)) (show 0≤ s2 UU p+1.998 from G.2.2.2.2.2.2.1 _ (ix_lt ..) _ (ix_lt ..))
  --> b3 : (s2 UU p + 1.998) * ∑ i ∈ range 3, (∫ (t : ℝ), ang i t * f (p, t) ∂mA) ^ 2 ≤ (s2 UU p + 1.998) * ∫ (t : ℝ), f (p, t) ^ 2 ∂mA
  simp only [sum_range_succ,sum_range_zero,mm,if_true,one_ne_zero,OfNat.ofNat_ne_zero,if_false,Nat.cast_zero,Nat.cast_one] at w b1 b2 b3 ⊢
  --> w : 0 + 0 * (∫ (t : ℝ), ang 0 t * f (p, t) ∂mA) ^ 2 + 1 * (∫ (t : ℝ), ang 1 t * f (p, t) ∂mA) ^ 2 + 1 * (∫ (t : ℝ), ang 2 t * f (p, t) ∂mA) ^ 2 + 4 * (∫ (t : ℝ), f (p, t) ^ 2 ∂mA - (0 + (∫ (t : ℝ), ang 0 t * f (p, t) ∂mA) ^ 2 + (∫ (t : ℝ), ang 1 t * f (p, t) ∂mA) ^ 2 + (∫ (t : ℝ), ang 2 t * f (p, t) ∂mA) ^ 2)) ≤ ∫ (t : ℝ), k (p, t) ^ 2 ∂mA
  --> b1 : 0 + (∫ (t : ℝ), ang 0 t * g (p, t) ∂mA) ^ 2 + (∫ (t : ℝ), ang 1 t * g (p, t) ∂mA) ^ 2 + (∫ (t : ℝ), ang 2 t * g (p, t) ∂mA) ^ 2 ≤ ∫ (t : ℝ), g (p, t) ^ 2 ∂mA
  --> b2 : rexp p.1 ^ 2 * (0 + (∫ (t : ℝ), ang 0 t * h (p, t) ∂mA) ^ 2 + (∫ (t : ℝ), ang 1 t * h (p, t) ∂mA) ^ 2 + (∫ (t : ℝ), ang 2 t * h (p, t) ∂mA) ^ 2) ≤ …
  --> b3 : (s2 UU p + 1.998) * (0 + (∫ (t : ℝ), ang 0 t * f (p, t) ∂mA) ^ 2 + (∫ (t : ℝ), ang 1 t * f (p, t) ∂mA) ^ 2 + (∫ (t : ℝ), ang 2 t * f (p, t) ∂mA) ^ 2) ≤ …
  --> ⊢ (long)
  linarith only [w,b1,b2,b3]
end
end
end

-- Module L
section
noncomputable section
open QM Numerics Finset Real
@[irreducible] def tz (x:Space) : ℝ×ℝ := (log (max (rr x) (exp (-12.75)^2))/2,x 2)
@[fun_prop] lemma tz_l : LB tz := clb (by unfold tz rr; /-> ⊢ Continuous fun x => (log (max (x.ofLp 0 ^ 2 + x.ofLp 1 ^ 2) (rexp (-12.75) ^ 2)) / 2, x.ofLp 2) -/ fun_prop (disch:=intros; /-> x✝ : Space  ⊢ max (x✝.ofLp 0 ^ 2 + x✝.ofLp 1 ^ 2) (rexp (-12.75) ^ 2) ≠ 0 -/ positivity))
@[fun_prop] lemma tz_1 : LB fun x=>(tz x).1 := tz_l.fst
lemma tz_c {t} (h:t∈sT) (z θ) : tz (cyl (exp t) z θ)=(t,z) := by
  rw [tz,rr_cyl,max_eq_left (by have := h.1; gcongr)]; /-> ⊢ (log (rexp t ^ 2) / 2, (cyl (rexp t) z θ).ofLp 2) = (t, z) -/ simp
lemma Bx_b : ∃R,∀x∈Bx,‖x‖≤R := ⟨exp 0.875^2+100,fun x h=>by
  --> ⊢ ‖x‖ ≤ rexp 0.875 ^ 2 + 100
  have : ‖x‖^2=rr x+x 2^2 := by simp [EuclideanSpace.norm_sq_eq,Fin.sum_univ_three,rr]
  have : x 2^2≤50 := by nlinarith [h.2.1,h.2.2]
  nlinarith [h.1.2,sq_nonneg (‖x‖-1/2)]⟩
lemma Bx_r {f:Space→ℝ} (l:LB f) : Rapid (Bx.indicator f) := by
  obtain ⟨R,r⟩ := Bx_b; obtain ⟨C,c⟩ := l.b R
  --> R : ℝ;  r : ∀ x ∈ Bx, ‖x‖ ≤ R;  C : ℝ;  c : ∀ (x : Space), ‖x‖ ≤ R → ‖f x‖ ≤ C
  refine ⟨l.m.indicator Bx_m,fun n=>⟨(1+|R|)^n*|C|,fun x=>?_⟩⟩
  --> n : ℕ;  x : Space  ⊢ (1 + ‖x‖) ^ n * |Bx.indicator f x| ≤ (1 + |R|) ^ n * |C|
  by_cases h : x∈Bx
  --> h : x ∈ Bx
  · rw [Set.indicator_of_mem h]; gcongr (1+?_)^n*?_
    --> ⊢ ‖x‖ ≤ |R|
    exacts [(r x h).trans (le_abs_self _),(c x (r x h)).trans (le_abs_self _)]
  --> h : x ∉ Bx
  · simp [h]; /-> ⊢ 0 ≤ (1 + |R|) ^ n * |C| -/ positivity
lemma boxE {f:Space→ℝ} (l:LB f) {g:ℝ×ℝ→ℝ→ℝ} (e:∀t z θ,tz (cyl (exp t) z θ)=(t,z)→exp t^2*f (cyl (exp t) z θ)=g (t,z) θ) : ∫ x,Bx.indicator f x=∫ p,(∫ θ,g p θ ∂mA) ∂m2 := by
  rw [integral_indicator Bx_m,box_eq (Bx_r l).integrable l,m2,Measure.prod_restrict]
  --> ⊢ ∫ (p : ℝ × ℝ) in Set.Ico (-12.75) 0.875 ×ˢ Set.Ico (-6.5) 6.5, ∫ (θ : ℝ), rexp p.1 ^ 2 * f (cyl (rexp p.1) p.2 θ) ∂mA ∂volume.prod volume = ∫ (p : ℝ × ℝ) in Set.Ico (-12.75) 0.875 ×ˢ Set.Ico (-6.5) 6.5, ∫ (θ : ℝ), g p θ ∂mA ∂volume.prod volume
  exact setIntegral_congr_fun (measurableSet_Ico.prod measurableSet_Ico) fun p h=>icon fun θ=>e _ _ θ (tz_c h.1 ..)
def aS (m:ℕ) (x:Space) := if m=0 then (√(2*π))⁻¹ else if m=1 then (√π)⁻¹*(exp (-1*(tz x).1)*x 0) else (√π)⁻¹*(exp (-1*(tz x).1)*x 1)
@[fun_prop] lemma aS_l (m) : LB (aS m) := by
  unfold aS; split_ifs
  --> h✝ : m = 0  ⊢ LB fun x => (√(2 * π))⁻¹
  · fun_prop
  --> h✝¹ : ¬m = 0;  h✝ : m = 1  ⊢ LB fun x => (√π)⁻¹ * (rexp (-1 * (tz x).1) * x.ofLp 0)
  all_goals exact (LB.const _).mul (LB.mul (by fun_prop) (clb (by fun_prop)))
def Pf (m a:ℕ) (x:Space) := gb (mm m) a (tz x)*exp (-2*(tz x).1)*aS m x
@[fun_prop] lemma Pf_l (m a) : LB (Pf m a) := by unfold Pf; /-> ⊢ LB fun x => gb (mm m) a (tz x) * rexp (-2 * (tz x).1) * aS m x -/ fun_prop
lemma ex2 (t:ℝ) : exp (-2*t)=(exp t^2)⁻¹ := by rw [neg_mul,exp_neg,two_mul,exp_add,sq]
lemma Pf_c {t z θ} (h:tz (cyl (exp t) z θ)=(t,z)) (m a) : Pf m a (cyl (exp t) z θ)=gb (mm m) a (t,z)*exp (-2*t)*ang m θ := by simp [Pf,aS,h,ang,exp_neg]
lemma Pf_n (F:C.Facts) (m a) : ∫ x,Bx.indicator (Pf m a) x^2=Nr (mm m) a := by
  rw [icon (g:=Bx.indicator fun x=>Pf m a x^2) (fun x=>by by_cases h:x∈Bx <;> simp [h]),boxE (by fun_prop) (g:=fun p θ=>gb (mm m) a p*(exp (-2*p.1)*gb (mm m) a p)*ang m θ^2) (fun t z θ h=>by simp only [Pf_c h,ex2]; field_simp),←Nr_e F]
  --> ⊢ ∫ (p : ℝ × ℝ), ∫ (θ : ℝ), gb (mm m) a p * (rexp (-2 * p.1) * gb (mm m) a p) * ang m θ ^ 2 ∂mA ∂m2 = ip m2 (fun p => rexp (-2 * p.1)) (gb (mm m) a) (gb (mm m) a)
  simp only [integral_const_mul,ang_n,mul_one,ip]
lemma oneb (F:C.Facts) (G:D.Facts) {u:Space→ℝ} (T:Test u) (w:∀x,u x≠0→ rr x<2.2^2) : mu*∫ x,u x^2≤ form₁ (fun x=>Vs x-Vn x) u u+∑ m∈range 3,∑ a∈range 8,(∫ x,Bx.indicator (Pf m a) x*u x)^2 := by
  have cu := T.smooth.continuous; have lu := clb cu
  --> cu : Continuous u;  lu : LB u
  have cd : Continuous (fderiv ℝ u) := T.smooth.continuous_fderiv (by simp)
  have du (x) := (T.smooth.differentiable (by simp) x).hasFDerivAt
  --> du : ∀ (x : Space), HasFDerivAt u (fderiv ℝ u x) x
  let X := fun q:(ℝ×ℝ)×ℝ=>cyl (exp q.1.1) q.1.2 q.2
  have cX : Continuous X := by unfold X cyl; /-> ⊢ Continuous fun q => (rexp q.1.1 * cos q.2) • unit 0 + (rexp q.1.1 * sin q.2) • unit 1 + q.1.2 • unit 2 -/ fun_prop
  have s := stepC F G (f:=fun q=>u (X q)) (g:=fun q=>fderiv ℝ u (X q) ((exp q.1.1*cos q.2) • unit 0+(exp q.1.1*sin q.2) • unit 1)) (h:=fun q=>fderiv ℝ u (X q) ((1:ℝ) • unit 2)) (k:=fun q=>fderiv ℝ u (X q) ((exp q.1.1* -sin q.2) • unit 0+(exp q.1.1*cos q.2) • unit 1)) (cu.comp cX) ((cd.comp cX).clm_apply (by fun_prop)) ((cd.comp cX).clm_apply (by fun_prop)) ((cd.comp cX).clm_apply (by fun_prop))
    (fun t z θ=>(du _).comp_hasDerivAt t (((((hasDerivAt_exp t).mul_const (cos θ)).smul_const (unit 0)).add (((hasDerivAt_exp t).mul_const (sin θ)).smul_const (unit 1))).add_const (z • unit 2)))
    (fun t z θ=>(du _).comp_hasDerivAt z (((hasDerivAt_id' z).smul_const (unit 2)).const_add ((exp t*cos θ) • unit 0+(exp t*sin θ) • unit 1)))
    (fun p θ=>(du _).comp_hasDerivAt θ (((((hasDerivAt_cos θ).const_mul (exp p.1)).smul_const (unit 0)).add (((hasDerivAt_sin θ).const_mul (exp p.1)).smul_const (unit 1))).add_const (p.2 • unit 2))) (by simp [X,cyl])
  have o (m a) : ∫ x,Bx.indicator (Pf m a) x*u x=∫ p,gb (mm m) a p*(∫ θ,ang m θ*u (X (p,θ)) ∂mA) ∂m2 := by
    simp only [←Set.indicator_mul_left,←integral_const_mul]
    --> ⊢ ∫ (x : Space), Bx.indicator (fun j => Pf m a j * u j) x = ∫ (p : ℝ × ℝ), ∫ (a_1 : ℝ), gb (mm m) a p * (ang m a_1 * u (X (p, a_1))) ∂mA ∂m2
    exact boxE (by fun_prop) fun t z θ h=>by simp only [Pf_c h,ex2,X]; /-> t z θ : ℝ;  h : tz (cyl (rexp t) z θ) = (t, z)  ⊢ rexp t ^ 2 * (gb (mm m) a (t, z) * (rexp t ^ 2)⁻¹ * ang m θ * u (cyl (rexp t) z θ)) = gb (mm m) a (t, z) * (ang m θ * u (cyl (rexp t) z θ)) -/ field_simp
  simp only [←o] at s
  have cn (t a b:ℝ) : exp t^2*(a+b*(exp t^2)⁻¹)=exp t^2*a+b := by field_simp
  let L := fun x=>0.4995*gradSq u x+s2 UU (tz x)*u x^2*exp (-2*(tz x).1)
  have lL : LB L := LB.add (clb (by unfold gradSq pd; fun_prop)) (by fun_prop)
  rw [←boxE lL (fun t z θ h=>by
    --> t z θ : ℝ;  h : tz (cyl (rexp t) z θ) = (t, z)
    --> ⊢ rexp t ^ 2 * L (cyl (rexp t) z θ) = 0.4995 * (fderiv ℝ u (X ((t, z), θ))) ((rexp (t, z).1 * cos θ) • unit 0 + (rexp (t, z).1 * sin θ) • unit 1) ^ 2 + 0.4995 * rexp (t, z).1 ^ 2 * (fderiv ℝ u (X ((t, z), θ))) (1 • unit 2) ^ 2 + 0.4995 * (fderiv ℝ u (X ((t, z), θ))) ((rexp (t, z).1 * -sin θ) • unit 0 + (rexp (t, z).1 * cos θ) • unit 1) ^ 2 + s2 UU (t, z) * u (X ((t, z), θ)) ^ 2
    simp only [L,h,ex2,cn,X,gradSq,pd,Fin.sum_univ_three,map_add,map_smul,smul_eq_mul]
    linear_combination (-0.4995*exp t^2*(fderiv ℝ u (cyl (exp t) z θ) (unit 0)^2+fderiv ℝ u (cyl (exp t) z θ) (unit 1)^2))*sin_sq_add_cos_sq θ)] at s
  --> s : 0 ≤ (∫ (x : Space), Bx.indicator L x) + ∑ x ∈ range 3, ∑ x_1 ∈ range 8, (∫ (x_2 : Space), Bx.indicator (Pf x x_1) x_2 * u x_2) ^ 2
  have : ∫ x,Bx.indicator L x≤∫ x,edn u x := integral_mono (Bx_r lL).integrable (dens_i T) fun x=>by
    --> x : Space  ⊢ Bx.indicator L x ≤ edn u x
    by_cases h : x∈Bx
    --> h : x ∈ Bx
    · rw [Set.indicator_of_mem h]
      --> ⊢ L x ≤ edn u x
      have e : rr x=exp (tz x).1^2 := by rw [tz,max_eq_left h.1.1,sq,←exp_add,add_halves,exp_log (lt_of_lt_of_le (by positivity) h.1.1)]
      refine le_of_mul_le_mul_left (le_trans (le_of_eq (by
        --> ⊢ rr x * L x = 0.4995 * (rr x * gradSq u x) + UU (iT (tz x).1) (iZ (x.ofLp 2)) * u x ^ 2
        simp only [L,ex2,e,cn,s2,show (tz x).2=x 2 by rw [tz]]; ring)) (dens_in F (w x) h.2 ?_ e)) (by rw [e]; /-> ⊢ 0 < rexp (tz x).1 ^ 2 -/ positivity)
      --> ⊢ (tz x).1 ∈ sT
      simpa only [e,Set.mem_Ico,sq_le_sq₀ (exp_pos _).le (exp_pos _).le,sq_lt_sq₀ (exp_pos _).le (exp_pos _).le,exp_le_exp,exp_lt_exp] using h.1
    --> h : x ∉ Bx
    · rw [Set.indicator_of_notMem h]; /-> ⊢ 0 ≤ edn u x -/ exact dens_out F (w x) h
  linarith only [s,this,dens_le T]
lemma lower (F:C.Facts) (G:D.Facts) (ψ) (h:(Mol.confine region).IsState ψ) : 18*mu-2*Etr-Jref+nrep≤Mol.energy ψ := by
  obtain ⟨a,b,⟨P,w⟩,n⟩ := h
  --> a : ContDiff ℝ (↑⊤) ψ;  b : HasCompactSupport ψ;  n : ∫ (x : Fin 18 → Space), ψ x ^ 2 = 1
  --> P : Mol.Allowed ψ;  w : ∀ (x : Fin 18 → Space), ψ x ≠ 0 → ∀ (i : Fin 18), x i ∈ region
  have T : Test ψ := ⟨a,b⟩
  have R : Rapid ψ := by fun_prop
  have W : Weight Mol.potential := (regular_molecule _ _ _).weight
  have V : Weight fun x=>Vs x-Vn x := by fun_prop
  have r (m a) := Bx_r (Pf_l m a)
  --> r : ∀ (m a : ℕ), Rapid (Bx.indicator (Pf m a))
  have A (i:Fin 18) := ((Slice.one i).lifts_sq R |>.const_mul mu).le ((((lifts_gradSq T i (w:=fun _=>1) (by fun_prop)).div_const 2).add ((Slice.one i).lifts_mean R V)).add (Slice.Lifts.sum (range 3) fun m _=>Slice.Lifts.sum (range 8) fun a _=>(Slice.one i).lifts_overlaps R (r m a).weight (r m a).weight)) fun x=>by
    --> i : Fin 18;  x : Config 18
    --> ⊢ mu * ∫ (y : Space), (fun y => ψ ((Slice.one i).put x y)) y ^ 2 ≤ ((∫ (y : Space), 1 * gradSq (fun y => ψ ((Slice.one i).put x y)) y) / 2 + ∫ (y : Space), (Vs y - Vn y) * (fun y => ψ ((Slice.one i).put x y)) y ^ 2) + ∑ a ∈ range 3, ∑ a_1 ∈ range 8, (∫ (y : Space), Bx.indicator (Pf a a_1) y * (fun y => ψ ((Slice.one i).put x y)) y) * ∫ (y : Space), Bx.indicator (Pf a a_1) y * (fun y => ψ ((Slice.one i).put x y)) y
    have t := (Slice.one i).test T x
    --> t : Test fun y => ψ ((Slice.one i).put x y)
    have := oneb F G t fun y h=>by simpa [region,rr] using w _ h i
    --> this : mu * ∫ (x_1 : Space), ψ ((Slice.one i).put x x_1) ^ 2 ≤ (form₁ (fun x => Vs x - Vn x) (fun y => ψ ((Slice.one i).put x y)) fun y => ψ ((Slice.one i).put x y)) + ∑ m ∈ range 3, ∑ a ∈ range 8, (∫ (x_1 : Space), Bx.indicator (Pf m a) x_1 * ψ ((Slice.one i).put x x_1)) ^ 2
    rw [form₁_self V t.trial] at this
    --> this : … ≤ ((∫ (x_1 : Space), gradSq … x_1) / 2 + ∫ (x_1 : Space), (Vs x_1 - Vn x_1) * ψ ((Slice.one i).put x x_1) ^ 2) + …
    simpa only [one_mul,←sq] using this
  --> A : ∀ (i : Fin 18), mu * ∫ (x : Config 18), ψ x ^ 2 ≤ ((∫ (x : Config 18), 1 * gradSqOf i ψ x) / 2 + ∫ (x : Config 18), (Vs ((Slice.one i).get x) - Vn ((Slice.one i).get x)) * ψ x ^ 2) + ∑ a ∈ range 3, ∑ a_1 ∈ range 8, (Slice.one i).rdm ψ (Bx.indicator (Pf a a_1)) (Bx.indicator (Pf a a_1))
  have A := sum_le_sum (s:=univ) fun i _=>A i
  --> A : ∑ i, mu * ∫ (x : Config 18), ψ x ^ 2 ≤ ∑ i, (… + …)
  have B : ∑ i,∑ m∈range 3,∑ a∈range 8,(Slice.one i).rdm ψ (Bx.indicator (Pf m a)) (Bx.indicator (Pf m a))≤2*Etr := by
    rw [sum_comm,Etr,mul_sum]; refine sum_le_sum fun m _=>?_
    --> m : ℕ;  x✝ : m ∈ range 3
    --> ⊢ ∑ x, ∑ a ∈ range 8, (Slice.one x).rdm ψ (Bx.indicator (Pf m a)) (Bx.indicator (Pf m a)) ≤ 2 * ∑ a ∈ range 8, Nr (if m = 0 then 0 else 1) a
    rw [sum_comm,mul_sum]; refine sum_le_sum fun a _=>?_
    --> a : ℕ;  x✝ : a ∈ range 8
    --> ⊢ ∑ x, (Slice.one x).rdm ψ (Bx.indicator (Pf m a)) (Bx.indicator (Pf m a)) ≤ 2 * Nr (if m = 0 then 0 else 1) a
    have k (s) := spinRdm₁_le s P R (r m a)
    --> k : ∀ (s : ℕ), spinRdm₁ 9 ψ s (Bx.indicator (Pf m a)) (Bx.indicator (Pf m a)) ≤ (∫ (y : Space), Bx.indicator (Pf m a) y ^ 2) * ∫ (x : Config 18), ψ x ^ 2
    simp only [Pf_n F,n,mul_one,spinRdm₁] at k
    --> k : ∀ (s : ℕ), ∑ i with spin 9 i = s, rdm₁ ψ i (Bx.indicator (Pf m a)) (Bx.indicator (Pf m a)) ≤ Nr (mm m) a
    have := add_spins (up:=9) (F:=fun i=> -rdm₁ ψ i (Bx.indicator (Pf m a)) (Bx.indicator (Pf m a))) (a:=-Nr (mm m) a) (b:=-Nr (mm m) a) (by simpa using k 0) (by simpa using k 1)
    --> this : -Nr (mm m) a + -Nr (mm m) a ≤ ∑ i, -rdm₁ ψ i (Bx.indicator (Pf m a)) (Bx.indicator (Pf m a))
    simp [mm] at this ⊢; /-> this : ∑ x, rdm₁ ψ x (Bx.indicator (Pf m a)) (Bx.indicator (Pf m a)) ≤ Nr (if m = 0 then 0 else 1) a + Nr (if m = 0 then 0 else 1) a  ⊢ ∑ x, rdm₁ ψ x (Bx.indicator (Pf m a)) (Bx.indicator (Pf m a)) ≤ 2 * Nr (if m = 0 then 0 else 1) a -/ linarith
  have I (i) : Integrable fun x=>(Vs (x i)-Vn (x i))*ψ x^2 := by unfold Vn; /-> ⊢ Integrable (fun x => (Vs (x i) - ∑ a ∈ range 5, nZ a * (1 / ‖x i - onz (nz a)‖)) * ψ x ^ 2) volume -/ fun_prop
  have J := integrable_finsetSum univ fun i _=>I i
  --> J : Integrable (fun a => ∑ i, (Vs (a i) - Vn (a i)) * ψ a ^ 2) volume
  have C : ∫ x,(∑ i,(Vs (x i)-Vn (x i))*ψ x^2)+(nrep-Jref)*ψ x^2≤∫ x,Mol.potential x*ψ x^2 := integral_mono_ae (J.add (by fun_prop)) (by fun_prop) (ae_distinct.mono fun x d=>by
    --> x : Config 18;  d : ∀ (i j : Fin 18), i ≠ j → x i ≠ x j
    --> ⊢ (fun x => ∑ i, (Vs (x i) - Vn (x i)) * ψ x ^ 2 + (nrep - Jref) * ψ x ^ 2) x ≤ (fun x => Mol.potential x * ψ x ^ 2) x
    simp only [molecule,coulomb,Vn_eq,rep_eq,←sum_mul,sum_sub_distrib]
    --> ⊢ (∑ x_1, Vs (x x_1) - ∑ x_1, Vn (x x_1)) * ψ x ^ 2 + (nrep - Jref) * ψ x ^ 2 ≤ (∑ x_1, ∑ j < x_1, 1 / ‖x x_1 - x j‖ - ∑ x_1, Vn (x x_1) + nrep) * ψ x ^ 2
    linarith only [mul_le_mul_of_nonneg_right (ons F x d) (sq_nonneg (ψ x))])
  rw [integral_add J (by fun_prop),integral_finsetSum _ fun i _=>I i,integral_const_mul,n] at C
  --> C : (∑ i, ∫ (a : Fin 18 → Space), (Vs (a i) - Vn (a i)) * ψ a ^ 2) + (nrep - Jref) * 1 ≤ …
  have g (i) (x:Config 18) : (Slice.one i).get x=x i := rfl
  simp only [sum_add_distrib,n,one_mul,g,sum_const,card_univ,Fintype.card_fin,nsmul_eq_mul,Nat.cast_ofNat] at A
  --> A : 18 * (mu * 1) ≤ (∑ x, (∫ (x_1 : Config 18), gradSqOf x ψ x_1) / 2 + ∑ x, ∫ (x_1 : Config 18), (Vs (x_1 x) - Vn (x_1 x)) * ψ x_1 ^ 2) + ∑ x, ∑ a ∈ range 3, ∑ a_1 ∈ range 8, (Slice.one x).rdm ψ (Bx.indicator (Pf a a_1)) (Bx.indicator (Pf a a_1))
  rw [energy_eq W T.trial]
  --> ⊢ 18 * mu - 2 * Etr - Jref + nrep ≤ ∑ i, (∫ (x : Config 18), gradSqOf i ψ x) / (2 * Mol.mass i) + ∫ (x : Fin 18 → Space), Mol.potential x * ψ x ^ 2
  simp only [show ∀i,Mol.mass i=1 from fun _=>rfl,mul_one]
  --> ⊢ 18 * mu - 2 * Etr - Jref + nrep ≤ ∑ x, (∫ (x_1 : Config 18), gradSqOf x ψ x_1) / 2 + …
  linarith only [A,B,C]
end
end

-- Module Main
def Main.Facts : Prop :=
  ((Numerics.«Eup») < (-(83.025 : ℝ))) ∧
  ((-(100.436 : ℝ)) ≤ ((((((18 : ℝ) * (Numerics.«mu»)) - ((2 : ℝ) * Numerics.«Etr»)) - Numerics.«Jref») + Numerics.«nrep»))) ∧
  True
theorem Facts.U (h : _root_.Facts) : U.Facts :=
  ⟨h.1, h.2.1, trivial⟩
theorem Facts.C (h : _root_.Facts) : C.Facts := …  -- left out, as it's much like another proof
theorem Facts.D (h : _root_.Facts) : D.Facts := …  -- left out, as it's much like another proof
theorem Facts.Main (h : _root_.Facts) : Main.Facts :=
  ⟨h.2.2.2.2.2.2.2.2.2.2.2.2.2.2.2.2.2.2.1, h.2.2.2.2.2.2.2.2.2.2.2.2.2.2.2.2.2.2.2.1, trivial⟩
section
theorem main : Facts → Claim (-100.436) ∧ ¬Claim (-83.025) := fun h => by
  --> ⊢ Claim (-100.436) ∧ ¬Claim (-83.025)
  obtain ⟨R,u⟩ := upper h.U (by norm_num) h.Main.1
  --> R : QM.Regular (Mol.confine region);  u : quantity < -83.025
  exact ⟨R.le_groundEnergy_iff_states.2 fun ψ s=>h.Main.2.1.trans (lower h.C h.D ψ s),not_le.2 u⟩
end
```
